# Energy of the peptide EM (C₁₀H₁₈N₂O₅S): bounds proved in Lean

## Problem

I want rigorous lower and upper bounds on the ground-state energy of the peptide EM (C₁₀H₁₈N₂O₅S), in hartree. It has 148 electrons, whose total spin is free. The Hamiltonian is the nonrelativistic Coulomb one, with fixed point nuclei, and the energy includes their repulsion. The Lean file below gives their positions in bohr.

## Result

The exact value is between -1461.136 and -1268.543. The bounds differ by 13% of the size of the lower one.

## The claim in Lean 4

```lean
import Mathlib

open MeasureTheory

abbrev Space := EuclideanSpace ℝ (Fin 3)

/-- `N` quantum particles: their masses, their potential energy, and a condition on their wave function. -/
structure Particles (N : ℕ) where
  mass : Fin N → ℝ
  potential : (Fin N → Space) → ℝ
  Allowed : ((Fin N → Space) → ℝ) → Prop

def Particles.IsState {N : ℕ} (S : Particles N) (ψ : (Fin N → Space) → ℝ) : Prop :=
  ContDiff ℝ (⊤ : ℕ∞) ψ ∧ HasCompactSupport ψ ∧ S.Allowed ψ ∧ ∫ x, ψ x ^ 2 = 1

noncomputable def kinetic {N : ℕ} (mass : Fin N → ℝ) (ψ : (Fin N → Space) → ℝ)
    (x : Fin N → Space) : ℝ :=
  ∑ i, ∑ k, fderiv ℝ ψ x (Pi.single i (EuclideanSpace.single k 1)) ^ 2 / (2 * mass i)

noncomputable def Particles.energy {N : ℕ} (S : Particles N) (ψ : (Fin N → Space) → ℝ) : ℝ :=
  ∫ x, (kinetic S.mass ψ x + S.potential x * ψ x ^ 2)

noncomputable def Particles.groundEnergy {N : ℕ} (S : Particles N) : ℝ :=
  sInf (S.energy '' {ψ | S.IsState ψ})

/-- The Pauli principle for electrons, of which the first `up` have spin up and the rest spin down. -/
def Pauli {N : ℕ} (up : ℕ) (ψ : (Fin N → Space) → ℝ) : Prop :=
  ∀ i j : Fin N, i ≠ j → (i.val < up ↔ j.val < up) → ∀ x, ψ (x ∘ Equiv.swap i j) = -ψ x

/-- The Coulomb energy of electrons at `x`, among nuclei given as (charge, position). -/
noncomputable def coulomb {N : ℕ} (nuclei : List (ℝ × Space)) (x : Fin N → Space) : ℝ :=
  ∑ i, ((∑ j ∈ Finset.Iio i, 1 / ‖x i - x j‖) - (nuclei.map fun n => n.1 / ‖x i - n.2‖).sum)

/-- The Coulomb repulsion of the nuclei, with each pair counted once. -/
noncomputable def nuclearRepulsion : List (ℝ × Space) → ℝ
  | [] => 0
  | n :: rest => (rest.map fun m => n.1 * m.1 / ‖n.2 - m.2‖).sum + nuclearRepulsion rest

/-- `N` electrons, `up` of them with spin up, among fixed nuclei. -/
noncomputable def molecule (N up : ℕ) (nuclei : List (ℝ × Space)) : Particles N where
  mass _ := 1
  potential x := coulomb nuclei x + nuclearRepulsion nuclei
  Allowed := Pauli up

/-- The same particles, with a further condition on their wave function. -/
def Particles.restrict {N : ℕ} (S : Particles N) (P : ((Fin N → Space) → ℝ) → Prop) : Particles N :=
  { S with Allowed := fun ψ => S.Allowed ψ ∧ P ψ }

/-- The same particles, with `V` added to their potential energy. -/
def Particles.perturb {N : ℕ} (S : Particles N) (V : (Fin N → Space) → ℝ) : Particles N :=
  { S with potential := fun x => S.potential x + V x }

/-- The energy levels, by the min-max principle. They are counted from 0, with multiplicity. -/
noncomputable def Particles.level {N : ℕ} (S : Particles N) (k : ℕ) : ℝ :=
  sInf {E | ∃ ψ : Fin (k + 1) → (Fin N → Space) → ℝ, ∀ c : Fin (k + 1) → ℝ, ∑ a, c a ^ 2 = 1 →
    S.IsState (∑ a, c a • ψ a) ∧ S.energy (∑ a, c a • ψ a) ≤ E}

noncomputable def mean {N : ℕ} (f ψ : (Fin N → Space) → ℝ) : ℝ :=
  ∫ x, f x * ψ x ^ 2

/-- The value of `A` in the ground state, or its least value if there are several: the lower limit of
`A ψ` as the energy of `ψ` tends to the lowest. -/
noncomputable def Particles.groundValue {N : ℕ} (S : Particles N) (A : ((Fin N → Space) → ℝ) → ℝ) : ℝ :=
  sSup {a | ∃ ε > 0, ∀ ψ, S.IsState ψ → S.energy ψ ≤ S.groundEnergy + ε → a ≤ A ψ}

noncomputable def nuclei : List (ℝ × Space) :=
  [(6, !₂[0.548, -5.216, -7.988]), (16, !₂[-0.782, -2.309, -9.232]), (6, !₂[0.664, -0.026, -7.098]),
   (6, !₂[-0.619, 0.008, -4.53]), (6, !₂[0.626, 1.894, -2.679]), (7, !₂[-0.213, 1.445, -0.119]),
   (6, !₂[0.674, -0.502, 1.28]), (8, !₂[2.147, -2.045, 0.432]), (6, !₂[-0.519, -0.69, 3.914]),
   (7, !₂[-3.015, -1.849, 3.734]), (6, !₂[1.157, -2.286, 5.646]), (6, !₂[0.017, -2.532, 8.28]),
   (6, !₂[0.054, -0.144, 9.829]), (8, !₂[-1.361, 0.302, 11.549]), (8, !₂[1.888, 1.474, 9.161]),
   (6, !₂[-0.06, 4.592, -3.348]), (8, !₂[-1.507, 5.86, -2.137]), (8, !₂[1.087, 5.41, -5.427]),
   (1, !₂[-0.145, -5.553, -6.086]), (1, !₂[-0.071, -6.72, -9.235]), (1, !₂[2.598, -5.089, -7.996]),
   (1, !₂[2.662, -0.497, -6.924]), (1, !₂[0.481, 1.789, -8.046]), (1, !₂[-0.453, -1.852, -3.653]),
   (1, !₂[-2.623, 0.456, -4.745]), (1, !₂[2.682, 1.644, -2.776]), (1, !₂[-1.394, 2.763, 0.603]),
   (1, !₂[-0.756, 1.206, 4.711]), (1, !₂[-2.87, -3.57, 2.9]), (1, !₂[-4.203, -0.77, 2.688]),
   (1, !₂[3.03, -1.438, 5.743]), (1, !₂[1.349, -4.162, 4.812]), (1, !₂[1.06, -3.946, 9.367]),
   (1, !₂[-1.942, -3.156, 8.138]), (1, !₂[1.857, 2.935, 10.268]), (1, !₂[0.572, 7.128, -5.822])]

noncomputable def quantity : ℝ :=
  (molecule 148 74 nuclei).groundEnergy

def Claim (bound : ℝ) : Prop :=
  bound ≤ quantity
```

## Numerical facts

These assertions were checked in ball arithmetic. The proof assumes them, as the proposition `Facts` about exact real numbers, with their definitions in the namespace `Numerics`. A body of `...` stands for an array in the certificate.

```python
bits = 128
def Z(a:Nat)->Nat: ...
def RN(a:Nat,k:Nat)->Nat: ...
def W(t:Nat,a:Nat,j:Nat)->Nat: ...
def J(i:Nat)->Nat: ...
def cap()->Nat: ...
def aw(a:Nat,i:Nat)->Real: ...
def F(a:Nat,l:Nat,k:Nat,i:Nat)->Real: ...
def q(a:Nat,k:Nat)->Real: ...
def bw(k:Nat)->Real: ...
def al(p:Nat)->Real: ...
def dd(p:Nat)->Real: ...
def X(p:Nat,k:Nat)->Real: ...
def C(p:Nat,i:Nat)->Real: ...
def R(a:Nat,k:Nat)->Real:
    return (real(RN(a,k))-32768)/1000
def Kn(a:Real,d:Real)->Real:
    s=sqrt(d)
    return 2/sqrt(pi)/sqrt(a)*boys(0,d/a) if d<0.00000000000123 else erf(s/sqrt(a))/s
def RR(a:Nat,b:Nat)->Real:
    return sum((R(a,k)-R(b,k))**2 for k in range(3))
def Wc(t:Nat,a:Nat,j:Nat)->Nat:
    return W(t,a,min(j,36865))
def lim(t:Nat)->Nat:
    return 99991500 if t==0 else cap()
def ds(x:Nat,s:Nat,c:Nat)->Nat:
    d=(x-c)+(c-(x+s))
    return d*d
def box(t:Nat,s:Nat,x:Nat,y:Nat,z:Nat)->Nat:
    return sum(Wc(t,a,(ds(x,s,RN(a,0))+ds(y,s,RN(a,1))+ds(z,s,RN(a,2)))*1024//1000000) for a in range(36))
def bad(t:Nat,d:Nat,x:Nat,y:Nat,z:Nat)->Nat:
    return 0 if box(t,2**d,x*2**d,y*2**d,z*2**d)<=lim(t) else (1 if d==0 else sum(bad(t,d-1,2*x+i,2*y+j,2*z+k) for i in range(2) for j in range(2) for k in range(2)))
@table(65536)
def rr(i:Nat)->Real:
    return 6*(real(65536-i)**2+9)/4294967305
def Phi(a:Nat,s:Real,d:Real)->Real:
    return sum(q(a,k)*Kn(s+bw(k),d) for k in range(14))
def se(s:Real)->Real:
    return Kn(s+s,0)/2
def ww(a:Nat,i:Nat)->Real:
    return Wc(0,a,J(i))/200000000
@table(36,65535)
def vv(a:Nat,i:Nat)->Real:
    u=Phi(a,aw(a,i//64),rr(i)**2)-se(aw(a,i//64))+se(0.38)+Wc(1,a,J(i))/100000000
    return min(u*rr(i+1)**2,u*rr(i)**2)-Z(a)*rr(i)
def vl(a:Nat,l:Nat,i:Nat)->Real:
    return vv(a,i)+real(l*(l+1))*ww(a,i)
def hh(i:Nat)->Real:
    return rr(i)-rr(i+1)
@table(36,3,65535)
def ka(a:Nat,l:Nat,i:Nat)->Real:
    return 2*(ww(a,i)*rr(i+1)**2-abs(vl(a,l,i))*hh(i)**2)/hh(i)
@table(36,3,65534,13)
def Ri(a:Nat,l:Nat,i:Nat,e:Nat)->Real:
    def P(j:Nat)->Real:
        return (real(1) if j==0 or j==4 or j==8 else real(0)) if i==0 else Ri(a,l,i-1,j)
    h=hh(i)
    @table(3)
    def f(k:Nat)->Real:
        return F(a,l,k,i//64)*h
    @table(3)
    def b(k:Nat)->Real:
        return P(9+k)+sum(P(3*min(k,j)+max(k,j))*f(j) for j in range(3))
    p=P(12)+vl(a,l,i)*h+sum((P(9+k)+b(k))*f(k) for k in range(3))
    c=ka(a,l,i)*ka(a,l,i+1)/(ka(a,l,i)+ka(a,l,i+1))
    return P(e)-b(e//3)*b(e%3)/(c+p) if e<9 else (c*b(e-9)/(c+p) if e<12 else c*p/(c+p))
def piv(a:Nat,l:Nat,i:Nat)->Real:
    def P(j:Nat)->Real:
        return (real(1) if j==0 or j==4 or j==8 else real(0)) if i==0 else Ri(a,l,i-1,j)
    h=hh(i)
    @table(3)
    def f(k:Nat)->Real:
        return F(a,l,k,i//64)*h
    @table(3)
    def b(k:Nat)->Real:
        return P(9+k)+sum(P(3*min(k,j)+max(k,j))*f(j) for j in range(3))
    p=P(12)+vl(a,l,i)*h+sum((P(9+k)+b(k))*f(k) for k in range(3))
    c=ka(a,l,i)*ka(a,l,i+1)/(ka(a,l,i)+ka(a,l,i+1))
    return c+p
def nf(a:Nat,l:Nat,k:Nat)->Real:
    return sum(F(a,l,k,i//64)**2/rr(i+1)**2*hh(i) for i in range(65534))
def Enn()->Real:
    return sum(real(Z(a))*Z(a+b+1)/sqrt(RR(a,a+b+1)) for a in range(36) for b in range(35-a))
def DS()->Real:
    return sum(q(a,k)*q(b,j)*Kn(bw(k)+bw(j),RR(a,b)) for a in range(36) for k in range(14) for b in range(36) for j in range(14))
@table(395,395)
def pw(p:Nat,r:Nat)->Real:
    return 1/(al(p)+al(r))
@table(395,395,3)
def pc(p:Nat,r:Nat,k:Nat)->Real:
    return pw(p,r)*(al(p)*X(p,k)+al(r)*X(r,k))
def XX(p:Nat,r:Nat)->Real:
    return sum((X(p,k)-X(r,k))**2 for k in range(3))
@table(395,395)
def ov(p:Nat,r:Nat)->Real:
    return sqrt(pi*pw(p,r))**3*exp(-(al(p)*al(r)*pw(p,r)*XX(p,r)))
def hc(p:Nat,r:Nat)->Real:
    m=al(p)*al(r)*pw(p,r)
    return ov(p,r)*(m*(3-2*m*XX(p,r))-sum(Z(a)*Kn(pw(p,r),sum((pc(p,r,k)-R(a,k))**2 for k in range(3))) for a in range(36)))
@table(74,395)
def SC(i:Nat,p:Nat)->Real:
    return sum(ov(p,r)*C(r,i) for r in range(395))
@table(74,469)
def G2(i:Nat,e:Nat)->Real:
    return (sum(G2(e,r+74)*SC(i,r) for r in range(395))/sum(G2(e,r+74)*SC(e,r) for r in range(395)) if e<i else 0) if e<74 else C(e-74,i)-sum((G2(i,j)*G2(j,e) if j<i and j<e else 0) for j in range(i))
def GS(i:Nat,p:Nat)->Real:
    return G2(i,p+74)
@table(74)
def gn(i:Nat)->Real:
    return sum(GS(i,r)*SC(i,r) for r in range(395))
@table(74,395)
def co(i:Nat,p:Nat)->Real:
    return GS(i,p)/sqrt(gn(i))
@table(395,395)
def D(p:Nat,r:Nat)->Real:
    return sum(co(i,p)*co(i,r) for i in range(74))
@table(395,395)
def eb(p:Nat,r:Nat)->Real:
    return dd(p)*dd(r)*ov(p,r)*max(1,Kn(pw(p,r),0))
def tm(p:Nat,r:Nat,s:Nat,t:Nat)->Real:
    return (4*(D(p,r)*D(s,t))-D(p,s)*D(r,t)-D(p,t)*D(r,s))/6*(ov(p,r)*ov(s,t)*Kn(pw(p,r)+pw(s,t),sum((pc(p,r,k)-pc(s,t,k))**2 for k in range(3))))
thr=0.000000001
def tb(p:Nat,r:Nat,s:Nat,t:Nat)->Real:
    e=eb(p,r)*eb(s,t)
    return e if e<thr else tm(p,r,s,t)
def mu(p:Nat,r:Nat)->Nat:
    return 1 if p==r else 2
def tz(a:Nat)->Nat:
    return 6 if a==0 else 16 if a==1 else 6 if a==2 else 6 if a==3 else 6 if a==4 else 7 if a==5 else 6 if a==6 else 8 if a==7 else 6 if a==8 else 7 if a==9 else 6 if a==10 else 6 if a==11 else 6 if a==12 else 8 if a==13 else 8 if a==14 else 6 if a==15 else 8 if a==16 else 8 if a==17 else 1 if a==18 else 1 if a==19 else 1 if a==20 else 1 if a==21 else 1 if a==22 else 1 if a==23 else 1 if a==24 else 1 if a==25 else 1 if a==26 else 1 if a==27 else 1 if a==28 else 1 if a==29 else 1 if a==30 else 1 if a==31 else 1 if a==32 else 1 if a==33 else 1 if a==34 else 1 if a==35 else 0
def t0(a:Nat)->Nat:
    return 33316 if a==0 else 31986 if a==1 else 33432 if a==2 else 32149 if a==3 else 33394 if a==4 else 32555 if a==5 else 33442 if a==6 else 34915 if a==7 else 32249 if a==8 else 29753 if a==9 else 33925 if a==10 else 32785 if a==11 else 32822 if a==12 else 31407 if a==13 else 34656 if a==14 else 32708 if a==15 else 31261 if a==16 else 33855 if a==17 else 32623 if a==18 else 32697 if a==19 else 35366 if a==20 else 35430 if a==21 else 33249 if a==22 else 32315 if a==23 else 30145 if a==24 else 35450 if a==25 else 31374 if a==26 else 32012 if a==27 else 29898 if a==28 else 28565 if a==29 else 35798 if a==30 else 34117 if a==31 else 33828 if a==32 else 30826 if a==33 else 34625 if a==34 else 33340 if a==35 else 0
def t1(a:Nat)->Nat:
    return 27552 if a==0 else 30459 if a==1 else 32742 if a==2 else 32776 if a==3 else 34662 if a==4 else 34213 if a==5 else 32266 if a==6 else 30723 if a==7 else 32078 if a==8 else 30919 if a==9 else 30482 if a==10 else 30236 if a==11 else 32624 if a==12 else 33070 if a==13 else 34242 if a==14 else 37360 if a==15 else 38628 if a==16 else 38178 if a==17 else 27215 if a==18 else 26048 if a==19 else 27679 if a==20 else 32271 if a==21 else 34557 if a==22 else 30916 if a==23 else 33224 if a==24 else 34412 if a==25 else 35531 if a==26 else 33974 if a==27 else 29198 if a==28 else 31998 if a==29 else 31330 if a==30 else 28606 if a==31 else 28822 if a==32 else 29612 if a==33 else 35703 if a==34 else 39896 if a==35 else 0
def t2(a:Nat)->Nat:
    return 24780 if a==0 else 23536 if a==1 else 25670 if a==2 else 28238 if a==3 else 30089 if a==4 else 32649 if a==5 else 34048 if a==6 else 33200 if a==7 else 36682 if a==8 else 36502 if a==9 else 38414 if a==10 else 41048 if a==11 else 42597 if a==12 else 44317 if a==13 else 41929 if a==14 else 29420 if a==15 else 30631 if a==16 else 27341 if a==17 else 26682 if a==18 else 23533 if a==19 else 24772 if a==20 else 25844 if a==21 else 24722 if a==22 else 29115 if a==23 else 28023 if a==24 else 29992 if a==25 else 33371 if a==26 else 37479 if a==27 else 35668 if a==28 else 35456 if a==29 else 38511 if a==30 else 37580 if a==31 else 42135 if a==32 else 40906 if a==33 else 43036 if a==34 else 26946 if a==35 else 0
assert all(Z(a)==tz(a) and RN(a,0)==t0(a) and RN(a,1)==t1(a) and RN(a,2)==t2(a) for a in range(36))
assert all(W(t,a,j+1)<=W(t,a,j) for t in range(2) for a in range(36) for j in range(36865))
assert all(sum(W(t,a,36865) for a in range(36))<=lim(t) for t in range(2))
assert all(1024*rr(i)**2<real(J(i))+1 for i in range(65534))
assert all(0<bw(k) and 0<=q(a,k) for a in range(36) for k in range(14))
assert all(0<aw(a,i) and aw(a,i)<=0.38 for a in range(36) for i in range(1024))
assert all(Z(a)/6<=Phi(a,0.38,36)+W(1,a,36865)/100000000 for a in range(36))
assert all(0<ka(a,l,i) for a in range(36) for l in range(3) for i in range(65535))
assert all(0<piv(a,l,i) for a in range(36) for l in range(3) for i in range(65534))
assert all(0<=Ri(a,l,65533,12) for a in range(36) for l in range(3))
assert all(F(a,2,k,i)==0 for a in range(36) for k in range(3) for i in range(1024))
assert -1461.136<=show(Enn()-DS()/2-148*(se(0.38)+cap()/100000000)-2*sum(nf(a,0,k)+3*nf(a,1,k) for a in range(36) for k in range(3)))
assert all(bad(t,8,x,y,z)==0 for t in range(2) for x in range(256) for y in range(256) for z in range(256))
assert all(0<al(p) and 0<dd(p) for p in range(395))
assert all(0<gn(i) for i in range(74))
assert all(abs(D(p,r))<=dd(p)*dd(r) for p in range(395) for r in range(395))
@table(395,395)
def row(p:Nat,s:Nat)->Real:
    return sum(mu(p,r)*sum(mu(s,t)*tb(p,r,s,t) for t in range(s+1)) for r in range(p+1)) if s<p+1 else 0
assert show(Enn()+2*sum(D(p,r)*hc(p,r) for p in range(395) for r in range(395))+3*sum(mu(p,s)*row(p,s) for p in range(395) for s in range(p+1)))< -1268.543
```

The certificate's arrays, by value or by size: W: 2 × 36 × 36866; aw: 36 × 1024; F: 36 × 3 × 3 × 1024; J: 65536; q: 36 × 14; bw = [0.004, 0.01, 0.025, 0.05, 0.1, 0.2, 0.35, 0.6, 0.85, 1.15, 1.5, 1.9, 2.5, 3.3]; cap = 2965935; Z = [6, 16, 6, 6, 6, 7, 6, 8, 6, 7, 6, 6, 6, 8, 8, 6, 8, 8, 1, 1, 1, 1, 1, 1, 1, 1, 1, 1, 1, 1, 1, 1, 1, 1, 1, 1]; RN: 36 × 3; al: 395; X: 395 × 3; C: 395 × 74; dd: 395.

The calls to `show` printed:

```text
[-1461.135681886617189125986 +/- 3.16e-22]
[-1268.588329772316695255507 +/- 0.0439]
```

## Proof

Comments that start with `-->` or `/->` are Lean's own output: what is new in the first goal and its hypotheses before the next tactic, apart from very long entries. In them, … is a subterm that hasn't changed since that goal or hypothesis was last shown.

```lean
open MeasureTheory Real Finset
noncomputable section
section
variable {α β : Type*} [MeasureSpace α] [MeasureSpace β] {f g : α → ℝ} {a b : ℝ}
def HI (f : α → ℝ) (a : ℝ) : Prop := Integrable f ∧ ∫ x, f x = a
lemma HI.of (h : Integrable f) : HI f (∫ x, f x) := ⟨h,rfl⟩
lemma HI.add (h : HI f a) (k : HI g b) : HI (fun x => f x+g x) (a+b) := ⟨h.1.add k.1, by rw [integral_add h.1 k.1,h.2,k.2]⟩
lemma HI.sub (h : HI f a) (k : HI g b) : HI (fun x => f x-g x) (a-b) := ⟨h.1.sub k.1, by rw [integral_sub h.1 k.1,h.2,k.2]⟩
lemma HI.mul (h : HI f a) (c : ℝ) : HI (fun x => c*f x) (c*a) := ⟨h.1.const_mul c, by rw [integral_const_mul,h.2]⟩
lemma HI.cg (h : HI f a) (e : ∀ x, f x=g x) (k : a=b) : HI g b := by rwa [← funext e,← k]
lemma HI.sum {ι} (s : Finset ι) {f : ι → α → ℝ} {a : ι → ℝ} (h : ∀ i ∈ s, HI (f i) (a i)) : HI (fun x => ∑ i ∈ s, f i x) (∑ i ∈ s, a i) := …  -- left out, as it's much like another proof
lemma HI.le (h : HI f a) (k : HI g b) (e : ∀ x, f x ≤ g x) : a ≤ b := h.2 ▸ k.2 ▸ integral_mono h.1 k.1 e
lemma HI.lea (h : HI f a) (k : HI g b) (e : ∀ᵐ x, f x ≤ g x) : a ≤ b := h.2 ▸ k.2 ▸ integral_mono_ae h.1 k.1 e
lemma HI.ae (h : HI f a) (e : ∀ᵐ x, f x=g x) : HI g a := ⟨h.1.congr e,(integral_congr_ae e).symm.trans h.2⟩
lemma HI.mp (h : HI f a) {e : β ≃ᵐ α} (k : MeasurePreserving e) : HI (fun x => f (e x)) a :=
 ⟨(k.integrable_comp_emb e.measurableEmbedding).2 h.1,(k.integral_comp' f).trans h.2⟩
lemma HI.sh {f : Space → ℝ} (h : HI f a) (P : Space) : HI (fun x => f (x-P)) a := ⟨h.1.comp_sub_right P,(integral_sub_right_eq_self f P).trans h.2⟩
end
def ga (a : ℝ) (x : Space) : ℝ := rexp (-(‖x‖^2/a))/√(π*a)^3
lemma ga0 (a x) : 0 ≤ ga a x := by unfold ga; /-> ⊢ 0 ≤ rexp (-(‖x‖ ^ 2 / a)) / √(π * a) ^ 3 -/ positivity
lemma nsq (x : Space) : ‖x‖^2=x 0^2+x 1^2+x 2^2 := by simp [EuclideanSpace.norm_sq_eq,Fin.sum_univ_three]
lemma gaI {a} (h : 0< a) : HI (ga a) 1 := by
 have : ∫ x, ga a x=1 := by
  have e (x : Space) : -(‖x‖^2/a)= -a⁻¹*‖x‖^2 := by ring
  simp only [ga,e]
  --> ⊢ ∫ (x : Space), rexp (-a⁻¹ * ‖x‖ ^ 2) / √(π * a) ^ 3 = 1
  rw [integral_div,GaussianFourier.integral_rexp_neg_mul_sq_norm (inv_pos.2 h),div_eq_one_iff_eq (by positivity),sqrt_eq_rpow,← rpow_natCast,← rpow_mul (by positivity)]
  --> ⊢ (π / a⁻¹) ^ (↑(Module.finrank ℝ Space) / 2) = (π * a) ^ (1 / 2 * ↑3)
  norm_num
 exact ⟨integrable_of_integral_eq_one this,this⟩
lemma gprod {a b : ℝ} (ha : 0< a) (hb : 0< b) (A B x : Space) : rexp (-a*‖x-A‖^2)*rexp (-b*‖x-B‖^2)=
 (√(π*(1/(a+b)))^3*rexp (-(a*b*(1/(a+b))*‖A-B‖^2)))*ga (1/(a+b)) (x-(1/(a+b))•(a•A+b•B)) := by
 have e (s u v : ℝ) (h : s≠0) : s*u*(v/s)=u*v := by field_simp
 rw [ga,e _ _ _ (by positivity),← exp_add,← exp_add]; congr 1
 --> ⊢ -a * ‖x - A‖ ^ 2 + -b * ‖x - B‖ ^ 2 = -… + -(‖x - (1 / (a + b)) • (a • A + b • B)‖ ^ 2 / (1 / (a + b)))
 simp only [nsq,PiLp.sub_apply,PiLp.add_apply,PiLp.smul_apply,smul_eq_mul]; field_simp; ring
lemma gconv {a b : ℝ} (ha : 0< a) (hb : 0< b) (A B : Space) : HI (fun x => ga a (x-A)*ga b (x-B)) (ga (a+b) (A-B)) := by
 have h := (((gaI (a:=1/(a⁻¹+b⁻¹)) (by positivity)).sh _).mul _).cg (fun x => (gprod (inv_pos.2 ha) (inv_pos.2 hb) A B x).symm) rfl
 --> h : HI (fun x => rexp (-a⁻¹ * ‖x - A‖ ^ 2) * rexp (-b⁻¹ * ‖x - B‖ ^ 2)) (√(π * (1 / (a⁻¹ + b⁻¹))) ^ 3 * rexp (-(a⁻¹ * b⁻¹ * (1 / (a⁻¹ + b⁻¹)) * ‖A - B‖ ^ 2)) * 1)
 refine (h.mul (1/(√(π*a)^3*√(π*b)^3))).cg (fun x => by unfold ga; ring_nf) ?_
 --> ⊢ 1 / (√(π * a) ^ 3 * √(π * b) ^ 3) * (√(π * (1 / (a⁻¹ + b⁻¹))) ^ 3 * rexp (-(a⁻¹ * b⁻¹ * (1 / (a⁻¹ + b⁻¹)) * ‖A - B‖ ^ 2)) * 1) = ga (a + b) (A - B)
 rw [show π*(1/(a⁻¹+b⁻¹))=(π*a)*(π*b)/(π*(a+b)) by field_simp; ring,sqrt_div (by positivity),sqrt_mul (x:=π*a) (by positivity),
  show a⁻¹*b⁻¹*(1/(a⁻¹+b⁻¹))*‖A-B‖^2=‖A-B‖^2/(a+b) by field_simp; ring,ga]
 --> ⊢ 1 / (√(π * a) ^ 3 * √(π * b) ^ 3) * ((√(π * a) * √(π * b) / √(π * (a + b))) ^ 3 * rexp (-(‖A - B‖ ^ 2 / (a + b))) * 1) = rexp (-(‖A - B‖ ^ 2 / (a + b))) / √(π * (a + b)) ^ 3
 field_simp
def K (a d : ℝ) : ℝ := 2/√π*∫ t in (0:ℝ)..(√a)⁻¹, rexp (-d*t^2)
lemma Kerf (a : ℝ) {r : ℝ} (h : 0< r) : K a (r^2)=Numerics.erf (r/√a)/r := by
 have := intervalIntegral.integral_comp_mul_left (a:=0) (b:=(√a)⁻¹) (fun t => rexp (-t^2)) h.ne'
 simp only [mul_pow,mul_zero,smul_eq_mul] at this
 simp only [K,Numerics.erf,neg_mul,this,div_eq_mul_inv]; ring
lemma KnK {a : ℝ} (h : 0< a) (d) : Numerics.Kn a d=K a d := by
 unfold Numerics.Kn; dsimp only; split_ifs with k
 --> k : d < 123e-14  ⊢ 2 / √π / √a * Numerics.boys 0 (d / a) = K a d
 · have := intervalIntegral.smul_integral_comp_mul_left (a:=0) (b:=1) (fun t => rexp (-d*t^2)) (√a)⁻¹
   --> this : (√a)⁻¹ • ∫ (x : ℝ) in 0..1, rexp (-d * ((√a)⁻¹ * x) ^ 2) = ∫ (x : ℝ) in (√a)⁻¹ * 0..(√a)⁻¹ * 1, rexp (-d * x ^ 2)
   simp only [mul_pow,mul_zero,mul_one,smul_eq_mul,inv_pow,sq_sqrt h.le] at this
   --> this : (√a)⁻¹ * ∫ (x : ℝ) in 0..1, rexp (-d * (a⁻¹ * x ^ 2)) = ∫ (x : ℝ) in 0..(√a)⁻¹, rexp (-d * x ^ 2)
   rw [K,← this,Numerics.boys]; simp only [show ∀ t : ℝ, -(d/a)*t^2= -d*(a⁻¹*t^2) by intro; ring,mul_zero,pow_zero,one_mul]; /-> ⊢ 2 / √π / √a * ∫ (t : ℝ) in 0..1, rexp (-d * (a⁻¹ * t ^ 2)) = 2 / √π * ((√a)⁻¹ * ∫ (x : ℝ) in 0..1, rexp (-d * (a⁻¹ * x ^ 2))) -/ ring
 --> k : ¬d < 123e-14  ⊢ Numerics.erf (√d / √a) / √d = K a d
 · have : 0< d := lt_of_lt_of_le (by norm_num) (not_lt.1 k)
   rw [← Kerf a (sqrt_pos.2 this),sq_sqrt this.le]
lemma K0 (a d) : 0≤ K a d := mul_nonneg (by positivity) (intervalIntegral.integral_nonneg (by positivity) fun _ _ => by positivity)
lemma Ka {a b : ℝ} (h : 0< a) (k : a≤ b) (d) : K b d≤ K a d := by
 refine mul_le_mul_of_nonneg_left (intervalIntegral.integral_mono_interval le_rfl (by positivity) (by gcongr) (.of_forall fun _ => (exp_pos _).le) (Continuous.intervalIntegrable (by fun_prop) _ _)) (by positivity)
lemma Kd (a) {d e : ℝ} (h : d≤ e) : K a e≤ K a d := by
 refine mul_le_mul_of_nonneg_left (intervalIntegral.integral_mono (by positivity) (Continuous.intervalIntegrable (by fun_prop) _ _) (Continuous.intervalIntegrable (by fun_prop) _ _) fun t => ?_) (by positivity)
 exact exp_le_exp.2 (by nlinarith [sq_nonneg t])
lemma Kr (a) {r s : ℝ} (h : 0< r) (k : r≤ s) : K a (r^2)*r≤ K a (s^2)*s := by
 rw [Kerf a h,Kerf a (h.trans_le k),div_mul_cancel₀ _ h.ne',div_mul_cancel₀ _ (h.trans_le k).ne']
 --> ⊢ Numerics.erf (r / √a) ≤ Numerics.erf (s / √a)
 refine mul_le_mul_of_nonneg_left (intervalIntegral.integral_mono_interval le_rfl (by positivity) (by gcongr) (.of_forall fun _ => (exp_pos _).le) (Continuous.intervalIntegrable (by fun_prop) _ _)) (by positivity)
lemma Kle (a) {r : ℝ} (h : 0< r) : K a (r^2)≤ 1/r := by
 have := setIntegral_mono_set (s:=Set.Ioc 0 (√a)⁻¹) (t:=Set.Ioi 0) (integrable_exp_neg_mul_sq (pow_pos h 2)).integrableOn (.of_forall fun _ => (exp_pos _).le) (.of_forall fun x hx => hx.1)
 rw [K,intervalIntegral.integral_of_le (by positivity)]; grw [this]
 rw [integral_gaussian_Ioi,sqrt_div pi_pos.le,sqrt_sq h.le]; apply le_of_eq; field_simp
lemma Kint {a} (h : 0< a) (x : Space) : IntegrableOn (fun s => π*ga (a+s) x) (Set.Ioi 0) ∧ ∫ s in Set.Ioi 0, π*ga (a+s) x=K a (‖x‖^2) := by
 have F (u) := ((show Continuous fun t : ℝ => rexp (-‖x‖^2*t^2) by fun_prop).integral_hasStrictDerivAt 0 u).hasDerivAt
 --> F : ∀ (u : ℝ), HasDerivAt (fun u => ∫ (x_1 : ℝ) in 0..u, rexp (-‖x‖ ^ 2 * x_1 ^ 2)) (rexp (-‖x‖ ^ 2 * u ^ 2)) u
 have d : ∀ s ∈ Set.Ici (0:ℝ), HasDerivAt (fun s => -K (a+s) (‖x‖^2)) (π*ga (a+s) x) s := by
  intro s (hs : 0≤ s)
  --> s : ℝ;  hs : 0 ≤ s
  have p : 0< a+s := by positivity
  refine (((F _).comp s ((((hasDerivAt_id' s).const_add a).sqrt p.ne').inv (by positivity))).const_mul (2/√π)).neg.congr_deriv ?_
  --> ⊢ -(2 / √π * (rexp (-‖x‖ ^ 2 * (fun y => √(a + y))⁻¹ s ^ 2) * (-(1 / (2 * √(a + s))) / √(a + s) ^ 2))) = π * ga (a + s) x
  simp only [Pi.inv_apply]
  --> ⊢ -(2 / √π * (rexp (-‖x‖ ^ 2 * (√(a + s))⁻¹ ^ 2) * (-(1 / (2 * √(a + s))) / √(a + s) ^ 2))) = π * ga (a + s) x
  rw [ga,show -‖x‖^2*(√(a+s))⁻¹^2= -(‖x‖^2/(a+s)) by rw [inv_pow,sq_sqrt p.le]; ring,sqrt_mul pi_pos.le]
  --> ⊢ -(2 / √π * (rexp (-(‖x‖ ^ 2 / (a + s))) * …)) = π * (rexp (-(‖x‖ ^ 2 / (a + s))) / (√π * √(a + s)) ^ 3)
  field_simp; /-> ⊢ √π ^ 2 = π -/ simp [pi_pos.le]
 have t : Filter.Tendsto (fun s => -K (a+s) (‖x‖^2)) .atTop (nhds 0) := by
  simpa [K] using (((F 0).continuousAt.tendsto.comp (tendsto_inv_atTop_zero.comp (tendsto_sqrt_atTop.comp (Filter.tendsto_atTop_add_const_left _ a Filter.tendsto_id)))).const_mul (2/√π)).neg
 have i := integrableOn_Ioi_deriv_of_nonneg' d (fun _ _ => mul_nonneg pi_pos.le (ga0 _ _)) t
 --> i : IntegrableOn (fun x_1 => π * ga (a + x_1) x) (Set.Ioi 0) volume
 exact ⟨i,by simpa using integral_Ioi_of_hasDerivAt_of_tendsto' d i t⟩
lemma Cint {x : Space} (h : 0<‖x‖) : ∫ s in Set.Ioi 0, π*ga s x=1/‖x‖ := by
 rw [← integral_comp_rpow_Ioi _ (p:= -2) (by norm_num),setIntegral_congr_fun (g:=fun t => 2/√π*rexp (-‖x‖^2*t^2)) measurableSet_Ioi]
 --> ⊢ ∫ (x_1 : ℝ) in Set.Ioi 0, 2 / √π * rexp (-‖x‖ ^ 2 * x_1 ^ 2) ∂volume = 1 / ‖x‖
 · rw [integral_const_mul,integral_gaussian_Ioi,sqrt_div pi_pos.le,sqrt_sq h.le]; /-> ⊢ 2 / √π * (√π / ‖x‖ / 2) = 1 / ‖x‖ -/ field_simp
 --> ⊢ Set.EqOn (fun x_1 => (|(-2)| * x_1 ^ (-2 - 1)) • (π * ga (x_1 ^ (-2)) x)) (fun t => 2 / √π * rexp (-‖x‖ ^ 2 * t ^ 2)) (Set.Ioi 0)
 intro t (ht : 0< t)
 --> t : ℝ;  ht : 0 < t
 --> ⊢ (fun x_1 => (|(-2)| * x_1 ^ (-2 - 1)) • (π * ga (x_1 ^ (-2)) x)) t = (fun t => 2 / √π * rexp (-‖x‖ ^ 2 * t ^ 2)) t
 norm_num [ga,sqrt_mul pi_pos.le,rpow_neg ht.le,sqrt_sq ht.le]
 --> ⊢ 2 * (t ^ 3)⁻¹ * (π * (rexp (-(‖x‖ ^ 2 * t ^ 2)) / (√π * t⁻¹) ^ 3)) = 2 / √π * rexp (-(‖x‖ ^ 2 * t ^ 2))
 field_simp; /-> ⊢ π = √π ^ 2 -/ simp [pi_pos.le]
lemma conv0 {a b : ℝ} (ha : 0< a) (hb : 0≤ b) (A B : Space) : HI (fun x => ga a (x-A)*∫ s in Set.Ioi 0, π*ga (b+s) (x-B)) (K (a+b) (‖A-B‖^2)) := by
 let f (s : ℝ) (x : Space) := ga a (x-A)*(π*ga (b+s) (x-B))
 have h : ∀ᵐ s ∂volume.restrict (Set.Ioi 0), HI (f s) (π*ga (a+b+s) (A-B)) := by
  filter_upwards [ae_restrict_mem measurableSet_Ioi] with s (hs : 0< s)
  --> s : ℝ;  hs : 0 < s
  exact ((gconv ha (b:=b+s) (by positivity) A B).mul π).cg (fun x => by simp only [f]; ring) (by rw [add_assoc])
 have k := Kint (a:=a+b) (by positivity) (A-B)
 --> k : IntegrableOn (fun s => π * ga (a + b + s) (A - B)) (Set.Ioi 0) volume ∧ ∫ (s : ℝ) in Set.Ioi 0, π * ga (a + b + s) (A - B) = K (a + b) (‖A - B‖ ^ 2)
 have i : Integrable (Function.uncurry f) ((volume.restrict (Set.Ioi 0)).prod volume) := by
  refine (integrable_prod_iff (Measurable.aestronglyMeasurable (by unfold f ga Function.uncurry; fun_prop))).2 ⟨h.mono fun _ h => h.1,Integrable.congr k.1 (h.mono fun s h => ?_)⟩
  --> s : ℝ;  h : HI (f s) (π * ga (a + b + s) (A - B))
  --> ⊢ (fun s => π * ga (a + b + s) (A - B)) s = (fun x => ∫ (y : Space), ‖Function.uncurry f (x, y)‖) s
  refine h.2.symm.trans (integral_congr_ae (.of_forall fun x => (norm_of_nonneg (mul_nonneg (ga0 _ _) (mul_nonneg pi_pos.le (ga0 _ _)))).symm))
 refine HI.cg (f:=fun x => ∫ s in Set.Ioi 0, f s x) ⟨i.integral_prod_right,?_⟩ (fun x => integral_const_mul _ _) k.2
 --> ⊢ ∫ (x : Space), (fun x => ∫ (s : ℝ) in Set.Ioi 0, f s x) x = ∫ (s : ℝ) in Set.Ioi 0, π * ga (a + b + s) (A - B)
 rw [← integral_integral_swap i]; /-> ⊢ ∫ (x : ℝ) in Set.Ioi 0, ∫ (y : Space), f x y = ∫ (s : ℝ) in Set.Ioi 0, π * ga (a + b + s) (A - B) -/ exact integral_congr_ae (h.mono fun _ h => h.2)
lemma conv1 {a : ℝ} (ha : 0< a) (A B : Space) : HI (fun x => ga a (x-A)*(1/‖x-B‖)) (K a (‖A-B‖^2)) := by
 have := conv0 ha le_rfl A B
 --> this : HI (fun x => ga a (x - A) * ∫ (s : ℝ) in Set.Ioi 0, π * ga (0 + s) (x - B)) (K (a + 0) (‖A - B‖ ^ 2))
 simp only [zero_add,add_zero] at this
 --> this : HI (fun x => ga a (x - A) * ∫ (s : ℝ) in Set.Ioi 0, π * ga s (x - B)) (K a (‖A - B‖ ^ 2))
 apply this.ae; filter_upwards [Measure.ae_ne volume B] with x h
 --> x : Space;  h : x ≠ B
 --> ⊢ ga a (x - A) * ∫ (s : ℝ) in Set.Ioi 0, π * ga s (x - B) = ga a (x - A) * (1 / ‖x - B‖)
 rw [Cint (norm_pos_iff.2 (sub_ne_zero.2 h))]
lemma conv2 {a b : ℝ} (ha : 0< a) (hb : 0< b) (A B : Space) : HI (fun x : Space×Space => ga a (x.1-A)*(ga b (x.2-B)*(1/‖x.2-x.1‖))) (K (a+b) (‖A-B‖^2)) := by
 have h (x) := (conv1 hb B x).mul (ga a (x-A))
 --> h : ∀ (x : Space), HI (fun x_1 => ga a (x - A) * (ga b (x_1 - B) * (1 / ‖x_1 - x‖))) (ga a (x - A) * K b (‖B - x‖ ^ 2))
 have k := conv0 ha hb.le A B
 --> k : HI (fun x => ga a (x - A) * ∫ (s : ℝ) in Set.Ioi 0, π * ga (b + s) (x - B)) (K (a + b) (‖A - B‖ ^ 2))
 replace k := k.cg (fun x => by rw [(Kint hb _).2,norm_sub_rev x B,← (h x).2]) rfl
 --> k : HI (fun x => ∫ (x_1 : Space), (fun x_2 => ga a (x - A) * (ga b (x_2 - B) * (1 / ‖x_2 - x‖))) x_1) (K (a + b) (‖A - B‖ ^ 2))
 have i : Integrable (fun x : Space×Space => ga a (x.1-A)*(ga b (x.2-B)*(1/‖x.2-x.1‖))) (volume.prod volume) := by
  refine (integrable_prod_iff (Measurable.aestronglyMeasurable (by unfold ga; fun_prop))).2 ⟨.of_forall fun x => (h x).1,k.1.congr (.of_forall fun x => ?_)⟩
  --> x : Space
  --> ⊢ (fun x => ∫ (x_1 : Space), (fun x_2 => ga a (x - A) * (ga b (x_2 - B) * (1 / ‖x_2 - x‖))) x_1) x = (fun x => ∫ (y : Space), ‖ga a ((x, y).1 - A) * (ga b ((x, y).2 - B) * (1 / ‖(x, y).2 - (x, y).1‖))‖) x
  exact integral_congr_ae (.of_forall fun x => (norm_of_nonneg (mul_nonneg (ga0 _ _) (mul_nonneg (ga0 _ _) (by positivity)))).symm)
 exact ⟨i,(integral_prod _ i).trans k.2⟩
lemma Kpd {ι} (s : Finset ι) (q a : ι → ℝ) (x : ι → Space) (h : ∀ i ∈ s, 0< a i) : 0≤ ∑ i ∈ s, ∑ j ∈ s, q i*q j*K (a i+a j) (‖x i-x j‖^2) := by
 have k := @HI.sum ℝ ⟨volume.restrict (Set.Ioi 0)⟩ _ s _ _ fun i hi => @HI.sum ℝ ⟨volume.restrict (Set.Ioi 0)⟩ _ s _ _ fun j hj => @HI.mul ℝ ⟨volume.restrict (Set.Ioi 0)⟩ _ _ (Kint (add_pos (h i hi) (h j hj)) (x i-x j)) (q i*q j)
 --> k : HI (fun x_1 => ∑ i ∈ s, ∑ i_1 ∈ s, q i * q i_1 * (π * ga (a i + a i_1 + x_1) (x i - x i_1))) (∑ i ∈ s, ∑ i_1 ∈ s, q i * q i_1 * K (a i + a i_1) (‖x i - x i_1‖ ^ 2))
 rw [← k.2]; refine setIntegral_nonneg measurableSet_Ioi fun t (ht : 0< t) => ?_
 --> t : ℝ;  ht : 0 < t  ⊢ 0 ≤ ∑ i ∈ s, ∑ i_1 ∈ s, q i * q i_1 * (π * ga (a i + a i_1 + t) (x i - x i_1))
 have l := (HI.sum s fun i hi => HI.sum s fun j hj => ((gconv (add_pos (h i hi) (half_pos ht)) (add_pos (h j hj) (half_pos ht)) (x i) (x j)).mul π).mul (q i*q j))
 --> l : HI (fun x_1 => ∑ i ∈ s, ∑ i_1 ∈ s, q i * q i_1 * (π * (ga (a i + t / 2) (x_1 - x i) * ga (a i_1 + t / 2) (x_1 - x i_1)))) (∑ i ∈ s, ∑ i_1 ∈ s, q i * q i_1 * (π * ga (a i + t / 2 + (a i_1 + t / 2)) (x i - x i_1)))
 simp only [show ∀ u v : ℝ, u+t/2+(v+t/2)=u+v+t by intros; ring] at l
 --> l : HI … (∑ x_1 ∈ s, ∑ x_2 ∈ s, q x_1 * q x_2 * (π * ga (a x_1 + a x_2 + t) (x x_1 - x x_2)))
 rw [← l.2]; refine integral_nonneg fun z => (mul_nonneg pi_pos.le (mul_self_nonneg (∑ i ∈ s, q i*ga (a i+t/2) (z-x i)))).trans_eq ?_
 --> z : Space
 --> ⊢ π * ((∑ i ∈ s, q i * ga (a i + t / 2) (z - x i)) * ∑ i ∈ s, q i * ga (a i + t / 2) (z - x i)) = ∑ i ∈ s, ∑ i_1 ∈ s, q i * q i_1 * (π * (ga (a i + t / 2) (z - x i) * ga (a i_1 + t / 2) (z - x i_1)))
 rw [sum_mul_sum]; simp only [mul_sum]; congr! 2; /-> x✝¹ : ι;  a✝¹ : x✝¹ ∈ s;  x✝ : ι;  a✝ : x✝ ∈ s  ⊢ π * (q x✝¹ * ga (a x✝¹ + t / 2) (z - x x✝¹) * (q x✝ * ga (a x✝ + t / 2) (z - x x✝))) = q x✝¹ * q x✝ * (π * (ga (a x✝¹ + t / 2) (z - x x✝¹) * ga (a x✝ + t / 2) (z - x x✝))) -/ ring
lemma gmom {a} (h : 0< a) : HI (fun x => ‖x‖^2*ga a x) (3*a/2) := by
 have e (n : ℕ) : ∫ x : Space, ‖x‖^n*ga a x=3*volume.real (Metric.ball (0:Space) 1)/√(π*a)^3*(a⁻¹^(-((n+2:ℕ)+1:ℝ)/2)*(1/2)*Gamma (((n+2:ℕ)+1)/2)) := by
  rw [← integral_rpow_mul_exp_neg_mul_rpow two_pos (by linarith [Nat.cast_nonneg (α:=ℝ) (n+2)]) (inv_pos.2 h)]
  --> ⊢ ∫ (x : Space), ‖x‖ ^ n * ga a x = … * ∫ (x : ℝ) in Set.Ioi 0, x ^ ↑(n + 2) * rexp (-a⁻¹ * x ^ 2)
  refine (integral_fun_norm_addHaar (volume : Measure Space) (fun r => r^n*(rexp (-(r^2/a))/√(π*a)^3))).trans ?_
  --> ⊢ Module.finrank ℝ Space • volume.real (Metric.ball 0 1) • ∫ (y : ℝ) in Set.Ioi 0, y ^ (Module.finrank ℝ Space - 1) • (y ^ n * (rexp (-(y ^ 2 / a)) / √(π * a) ^ 3)) = …
  simp only [finrank_euclideanSpace_fin,nsmul_eq_mul,smul_eq_mul,← integral_const_mul,rpow_natCast,rpow_two]
  --> ⊢ ∫ (a_1 : ℝ) in Set.Ioi 0, ↑3 * (volume.real (Metric.ball 0 1) * (a_1 ^ (3 - 1) * (a_1 ^ n * (rexp (-(a_1 ^ 2 / a)) / √(π * a) ^ 3)))) = ∫ (a_1 : ℝ) in Set.Ioi 0, … * (a_1 ^ (n + 2) * rexp (-a⁻¹ * a_1 ^ 2))
  congr 1; ext r; push_cast; /-> r : ℝ  ⊢ 3 * (volume.real (Metric.ball 0 1) * (r ^ 2 * (r ^ n * (rexp (-(r ^ 2 / a)) / √(π * a) ^ 3)))) = … * (r ^ (n + 2) * rexp (-a⁻¹ * r ^ 2)) -/ ring_nf
 have z := e 0
 --> z : ∫ (x : Space), ‖x‖ ^ 0 * ga a x = 3 * volume.real (Metric.ball 0 1) / √(π * a) ^ 3 * (a⁻¹ ^ (-(↑(0 + 2) + 1) / 2) * (1 / 2) * Gamma ((↑(0 + 2) + 1) / 2))
 simp only [pow_zero,one_mul,(gaI h).2] at z
 --> z : 1 = 3 * volume.real (Metric.ball 0 1) / √(π * a) ^ 3 * (a⁻¹ ^ (-(↑(0 + 2) + 1) / 2) * (1 / 2) * Gamma ((↑(0 + 2) + 1) / 2))
 have : ∫ x : Space, ‖x‖^2*ga a x=3*a/2 := by
  rw [e,show (-((2+2:ℕ)+1:ℝ)/2)= -((0+2:ℕ)+1:ℝ)/2-1 by norm_num,show (((2+2:ℕ)+1:ℝ)/2)=((0+2:ℕ)+1:ℝ)/2+1 by norm_num,Gamma_add_one (by norm_num),rpow_sub_one (by positivity),div_inv_eq_mul]
  --> ⊢ 3 * volume.real (Metric.ball 0 1) / √(π * a) ^ 3 * (a⁻¹ ^ (-(↑(0 + 2) + 1) / 2) * a * (1 / 2) * ((↑(0 + 2) + 1) / 2 * Gamma ((↑(0 + 2) + 1) / 2))) = 3 * a / 2
  push_cast at z ⊢; /-> z : 1 = 3 * volume.real (Metric.ball 0 1) / √(π * a) ^ 3 * (a⁻¹ ^ (-(2 + 1) / 2) * (1 / 2) * Gamma ((2 + 1) / 2))  ⊢ … * (a⁻¹ ^ (-(2 + 1) / 2) * a * (1 / 2) * ((2 + 1) / 2 * Gamma ((2 + 1) / 2))) = 3 * a / 2 -/ linear_combination -(3*a/2)*z
 exact ⟨.of_integral_ne_zero (by rw [this]; positivity),this⟩
lemma gquad {a} (h : 0< a) (A B : Space) : HI (fun x => inner ℝ (x+A) (x+B)*ga a x) (3*a/2+inner ℝ A B) := by
 have l (C : Space) : HI (fun x => inner ℝ x C*ga a x) 0 := by
  constructor
  --> ⊢ Integrable (fun x => inner ℝ x C * ga a x) volume
  · refine ((gmom h).add ((gaI h).mul (‖C‖^2))).1.mono' (by unfold ga; fun_prop) (.of_forall fun x => ?_)
    --> x : Space  ⊢ ‖inner ℝ x C * ga a x‖ ≤ ‖x‖ ^ 2 * ga a x + ‖C‖ ^ 2 * ga a x
    rw [norm_mul,norm_of_nonneg (ga0 _ _),← add_mul]; refine mul_le_mul_of_nonneg_right ?_ (ga0 _ _)
    --> ⊢ ‖inner ℝ x C‖ ≤ ‖x‖ ^ 2 + ‖C‖ ^ 2
    nlinarith [norm_inner_le_norm (𝕜:=ℝ) x C,sq_nonneg (‖x‖-‖C‖)]
  --> ⊢ ∫ (x : Space), (fun x => inner ℝ x C * ga a x) x = 0
  · have := integral_neg_eq_self (fun x => inner ℝ x C*ga a x) volume
    --> this : ∫ (x : Space), inner ℝ (-x) C * ga a (-x) = ∫ (x : Space), inner ℝ x C * ga a x
    simp only [ga,norm_neg,inner_neg_left,neg_mul,integral_neg] at this ⊢; /-> this : -∫ (a_1 : Space), inner ℝ a_1 C * (rexp (-(‖a_1‖ ^ 2 / a)) / √(π * a) ^ 3) = ∫ (x : Space), inner ℝ x C * (rexp (-(‖x‖ ^ 2 / a)) / √(π * a) ^ 3)  ⊢ ∫ (x : Space), inner ℝ x C * (rexp (-(‖x‖ ^ 2 / a)) / √(π * a) ^ 3) = 0 -/ linarith
 refine (((gmom h).add (l (A+B))).add ((gaI h).mul (inner ℝ A B))).cg (fun x => ?_) (by ring)
 --> x : Space
 --> ⊢ ‖x‖ ^ 2 * ga a x + inner ℝ x (A + B) * ga a x + inner ℝ A B * ga a x = inner ℝ (x + A) (x + B) * ga a x
 simp only [inner_add_left,inner_add_right,real_inner_self_eq_norm_sq,real_inner_comm A x]; /-> ⊢ ‖x‖ ^ 2 * ga a x + (inner ℝ A x + inner ℝ x B) * ga a x + inner ℝ A B * ga a x = (‖x‖ ^ 2 + inner ℝ A x + (inner ℝ x B + inner ℝ A B)) * ga a x -/ ring
def pd (u : Space → ℝ) (k : Fin 3) (x : Space) := fderiv ℝ u x (EuclideanSpace.single k 1)
lemma pdc {u} (h : ContDiff ℝ (⊤:ℕ∞) u) (k) : Continuous (pd u k) := (h.continuous_fderiv (by simp)).clm_apply continuous_const
lemma pdu {N} {ψ : (Fin N → Space) → ℝ} (h : ContDiff ℝ (⊤:ℕ∞) ψ) (x i y k) : pd (fun y => ψ (Function.update x i y)) k y=fderiv ℝ ψ (Function.update x i y) (Pi.single i (EuclideanSpace.single k 1)) := by
 have := ((h.differentiable (by simp) _).hasFDerivAt.comp y (hasFDerivAt_update (𝕜:=ℝ) x (i:=i) y)).fderiv
 --> this : fderiv ℝ (ψ ∘ Function.update x i) y = fderiv ℝ ψ (Function.update x i y) ∘SL ContinuousLinearMap.pi (Pi.single i (ContinuousLinearMap.id ℝ Space))
 unfold pd; erw [this]; rw [ContinuousLinearMap.comp_apply]; congr 1; funext j
 --> j : Fin N
 --> ⊢ (ContinuousLinearMap.pi (Pi.single i (ContinuousLinearMap.id ℝ Space))) (EuclideanSpace.single k 1) j = Pi.single i (EuclideanSpace.single k 1) j
 by_cases e : j=i
 --> e : j = i
 · subst e; /-> this : fderiv ℝ (ψ ∘ Function.update x j) y = fderiv ℝ ψ (Function.update x j y) ∘SL ContinuousLinearMap.pi (Pi.single j (ContinuousLinearMap.id ℝ Space))  ⊢ (ContinuousLinearMap.pi (Pi.single j (ContinuousLinearMap.id ℝ Space))) (EuclideanSpace.single k 1) j = Pi.single j (EuclideanSpace.single k 1) j -/ simp
 --> e : ¬j = i
 · simp [e]
lemma pairs {N} (x : Fin N → Space) : ∑ i, ∑ j ∈ Iio i, 1/‖x i-x j‖=1/2*∑ i, ∑ j, 1/‖x j-x i‖ := …  -- left out, as it's proved elsewhere
section
variable {N : ℕ}
lemma HI.pi {ι} [Fintype ι] {f : ι → Space → ℝ} {s : ι → ℝ} (h : ∀ i, HI (f i) (s i)) : HI (fun x : ι → Space => ∏ i, f i (x i)) (∏ i, s i) :=
 ⟨Integrable.fintype_prod fun i => (h i).1,by rw [integral_fintype_prod_volume_eq_prod]; /-> ⊢ ∏ i, ∫ (x : Space), f i x = ∏ i, s i -/ simp only [(h _).2]⟩
lemma HI.one {f : Fin N → Space → ℝ} {s : Fin N → ℝ} (h : ∀ i, HI (f i) (s i)) (i) {F : Space → ℝ} {v} (k : HI F v) : HI (fun x : Fin N → Space => F (x i)*∏ j ∈ univ.erase i, f j (x j)) (v*∏ j ∈ univ.erase i, s j) := by
 refine (HI.pi (f:=fun j => if j=i then F else f j) (s:=fun j => if j=i then v else s j) (fun j => by split_ifs; exacts [k,h j])).cg (fun x => ?_) ?_ <;>
 · rw [← mul_prod_erase _ _ (mem_univ i),if_pos rfl]; congr 1; exact prod_congr rfl fun j hj => by rw [if_neg (ne_of_mem_erase hj)]
lemma HI.two {f : Fin N → Space → ℝ} {s : Fin N → ℝ} (h : ∀ i, HI (f i) (s i)) {i j : Fin N} (n : i≠j) {F : Space×Space → ℝ} {v} (k : HI F v) : HI (fun x : Fin N → Space => F (x i,x j)*∏ l ∈ {i,j}ᶜ, f l (x l)) (v*∏ l ∈ {i,j}ᶜ, s l) := by
 let T : Finset (Fin N) := {i,j}ᶜ
 let e : Fin 2 ⊕ T ≃ Fin N := Equiv.ofBijective (Sum.elim ![i,j] Subtype.val) (by
  --> ⊢ Function.Bijective (Sum.elim ![i, j] Subtype.val)
  constructor
  --> ⊢ Function.Injective (Sum.elim ![i, j] Subtype.val)
  · refine Function.Injective.sumElim ?_ Subtype.val_injective ?_
    --> ⊢ Function.Injective ![i, j]
    · intro a b; /-> a b : Fin 2  ⊢ ![i, j] a = ![i, j] b → a = b -/ fin_cases a <;> fin_cases b <;> simp [n,n.symm]
    --> ⊢ ∀ (a : Fin 2) (b : ↥T), ![i, j] a ≠ ↑b
    · rintro a ⟨b,hb⟩; simp [T] at hb; /-> a : Fin 2;  b : Fin N;  hb✝ : b ∈ T;  hb : ¬b = i ∧ ¬b = j  ⊢ ![i, j] a ≠ ↑⟨b, hb✝⟩ -/ fin_cases a <;> simp <;> tauto
  --> ⊢ Function.Surjective (Sum.elim ![i, j] Subtype.val)
  · intro l; by_cases a : l=i; /-> l : Fin N;  a : l = i  ⊢ ∃ a, Sum.elim ![i, j] Subtype.val a = l -/ exact ⟨.inl 0,a.symm⟩
    --> l : Fin N;  a : ¬l = i  ⊢ ∃ a, Sum.elim ![i, j] Subtype.val a = l
    by_cases b : l=j; /-> b : l = j -/ exact ⟨.inl 1,b.symm⟩
    --> b : ¬l = j
    exact ⟨.inr ⟨l,by simp [T,a,b]⟩,rfl⟩)
 have a := k.mp (volume_preserving_finTwoArrow Space)
 --> a : HI (fun x => F (MeasurableEquiv.finTwoArrow x)) v
 have b := HI.pi (fun l : T => h l)
 --> b : HI (fun x => ∏ i, f (↑i) (x i)) (∏ i, s ↑i)
 have c : HI (fun x : (Fin 2 → Space)×(T → Space) => F (x.1 0,x.1 1)*∏ l : T, f l (x.2 l)) (v*∏ l : T, s l) := ⟨a.1.mul_prod b.1,by rw [← a.2,← b.2,← integral_prod_mul]; /-> ⊢ ∫ (x : (Fin 2 → Space) × (↥T → Space)), (fun x => F (x.1 0, x.1 1) * ∏ l, f (↑l) (x.2 l)) x = ∫ (z : (Fin 2 → Space) × (↥T → Space)), F (MeasurableEquiv.finTwoArrow z.1) * ∏ i, f (↑i) (z.2 i) ∂volume.prod volume -/ rfl⟩
 refine ((c.mp (volume_measurePreserving_sumPiEquivProdPi (fun _ : Fin 2 ⊕ T => Space))).mp (volume_measurePreserving_piCongrLeft (fun _ => Space) e).symm).cg (fun x => ?_) (by rw [prod_coe_sort])
 --> x : Fin N → Space
 --> ⊢ F (((MeasurableEquiv.sumPiEquivProdPi fun x => Space) ((MeasurableEquiv.piCongrLeft (fun x => Space) e).symm x)).1 0, ((MeasurableEquiv.sumPiEquivProdPi fun x => Space) ((MeasurableEquiv.piCongrLeft (fun x => Space) e).symm x)).1 1) * ∏ l, f (↑l) (((MeasurableEquiv.sumPiEquivProdPi fun x => Space) ((MeasurableEquiv.piCongrLeft (fun x => Space) e).symm x)).2 l) = …
 rw [← prod_coe_sort ({i,j}ᶜ)]; /-> ⊢ … = F (x i, x j) * ∏ i_1, f (↑i_1) (x ↑i_1) -/ rfl
open Equiv
def sg (σ : Perm (Fin N)) : ℝ := ((Perm.sign σ : ℤ):ℝ)
lemma sg2 (σ : Perm (Fin N)) : sg σ*sg σ=1 := by unfold sg; rcases Int.units_eq_one_or (Perm.sign σ) with h|h <;> simp [h]
lemma sgs (σ : Perm (Fin N)) {i j} (h : i≠j) : sg (σ*swap i j)= -sg σ := by simp [sg,h]
def HH (N u : ℕ) : Finset (Perm (Fin N)) := univ.filter fun σ => ∀ i, (σ i).1< u ↔ i.1< u
lemma mH {u} {σ : Perm (Fin N)} : σ∈HH N u ↔ ∀ i, (σ i).1< u ↔ i.1< u := by simp [HH]
lemma sH {u} {σ : Perm (Fin N)} (h : σ∈HH N u) {i j : Fin N} (e : i.1< u ↔ j.1< u) : σ*swap i j∈HH N u := by
 rw [mH] at *; intro k; rw [Perm.mul_apply,h]; /-> h : ∀ (i : Fin N), ↑(σ i) < u ↔ ↑i < u;  k : Fin N  ⊢ ↑((swap i j) k) < u ↔ ↑k < u -/ grind
def ob (V f g : Space → ℝ) (x : Space) := (∑ k, pd f k x*pd g k x)/2-V x*(f x*g x)
lemma slater (u : ℕ) (φ : Fin N → Space → ℝ) (V : Space → ℝ) (sm : ∀ i, ContDiff ℝ (⊤:ℕ∞) (φ i))
 (O T : Fin N → Fin N → ℝ) (J : Fin N → Fin N → Fin N → Fin N → ℝ)
 (hO : ∀ a b, HI (fun x => φ a x*φ b x) (O a b)) (on : ∀ a b : Fin N, (a.1< u ↔ b.1< u) → O a b=if a=b then 1 else 0)
 (hT : ∀ a b, HI (ob V (φ a) (φ b)) (T a b))
 (hK : ∀ a b, Integrable (ob 0 (φ a) (φ b)))
 (hJ : ∀ a b c d, HI (fun x : Space×Space => φ a x.1*φ b x.1*(φ c x.2*φ d x.2*(1/‖x.2-x.1‖))) (J a b c d)) :
 ∃ (ψ : (Fin N → Space) → ℝ) (n : ℝ), 0< n ∧ ContDiff ℝ (⊤:ℕ∞) ψ ∧ Pauli u ψ ∧ Integrable (kinetic (fun _ => 1) ψ) ∧ HI (fun x => ψ x^2) n ∧
 HI (fun x => kinetic (fun _ => 1) ψ x+(1/2*∑ i, ∑ j, 1/‖x j-x i‖-∑ i, V (x i))*ψ x^2)
 (n*(∑ i, T i i+1/2*∑ i, ∑ j, (J i i j j-if (i.1< u ↔ j.1< u) then J i j j i else 0))) := by
 let H := HH N u
 let P (σ : Perm (Fin N)) (x : Fin N → Space) := ∏ i, φ (σ i) (x i)
 let ψ x := ∑ σ ∈ H, sg σ*P σ x
 have sψ : ContDiff ℝ (⊤:ℕ∞) ψ := ContDiff.sum fun σ _ => contDiff_const.mul (contDiff_prod fun i _ => (sm _).comp (contDiff_apply ℝ Space i))
 have o1 (a) : O a a=1 := by simp [on]
 have oz {σ τ} (a : σ∈H) (b : τ∈H) (s : Finset (Fin N)) (h : ¬∀ k∈s, τ k=σ k) : ∏ k∈s, O (σ k) (τ k)=0 := by
  push Not at h; obtain ⟨k,h,e⟩ := h
  --> k : Fin N;  h : k ∈ s;  e : τ k ≠ σ k
  exact prod_eq_zero h (by rw [on _ _ ((mH.1 a k).trans (mH.1 b k).symm),if_neg e.symm])
 have h1 (V) (T : Fin N → Fin N → ℝ) (hT : ∀ a b, HI (ob V (φ a) (φ b)) (T a b)) (i) : HI (fun x => (∑ k, fderiv ℝ ψ x (Pi.single i (EuclideanSpace.single k 1))^2)/2-V (x i)*ψ x^2) (∑ σ∈H, T (σ i) (σ i)) := by
  refine (HI.sum H fun σ _ => HI.sum H fun τ _ => (HI.one (fun k => hO (σ k) (τ k)) i (hT (σ i) (τ i))).mul (sg σ*sg τ)).cg (fun x => ?_) (sum_congr rfl fun σ a => ?_)
  --> x : Fin N → Space
  --> ⊢ ∑ i_1 ∈ H, ∑ i_2 ∈ H, sg i_1 * sg i_2 * (ob V (φ (i_1 i)) (φ (i_2 i)) (x i) * ∏ j ∈ univ.erase i, φ (i_1 j) (x j) * φ (i_2 j) (x j)) = …
  · have e (y) : ψ (Function.update x i y)=∑ σ∈H, sg σ*(φ (σ i) y*∏ j∈univ.erase i, φ (σ j) (x j)) := by
     refine sum_congr rfl fun σ _ => ?_
     --> σ : Perm (Fin N);  x✝ : σ ∈ H
     --> ⊢ sg σ * P σ (Function.update x i y) = sg σ * (φ (σ i) y * ∏ j ∈ univ.erase i, φ (σ j) (x j))
     simp only [P]; rw [← mul_prod_erase _ _ (mem_univ i),Function.update_self]; congr 2
     --> ⊢ ∏ x_1 ∈ univ.erase i, φ (σ x_1) (Function.update x i y x_1) = ∏ j ∈ univ.erase i, φ (σ j) (x j)
     exact prod_congr rfl fun j hj => by rw [Function.update_of_ne (ne_of_mem_erase hj)]
    have d (k) : fderiv ℝ ψ x (Pi.single i (EuclideanSpace.single k 1))=∑ σ∈H, sg σ*((∏ j∈univ.erase i, φ (σ j) (x j))*pd (φ (σ i)) k (x i)) := by
     have := pdu sψ x i (x i) k
     --> this : pd (fun y => ψ (Function.update x i y)) k (x i) = (fderiv ℝ ψ (Function.update x i (x i))) (Pi.single i (EuclideanSpace.single k 1))
     rw [Function.update_eq_self] at this
     --> this : pd (fun y => ψ (Function.update x i y)) k (x i) = (fderiv ℝ ψ x) (Pi.single i (EuclideanSpace.single k 1))
     rw [← this]; simp only [e,pd]
     --> ⊢ (fderiv ℝ (fun y => ∑ σ ∈ H, sg σ * (φ (σ i) y * ∏ j ∈ univ.erase i, φ (σ j) (x j))) (x i)) (EuclideanSpace.single k 1) = ∑ σ ∈ H, sg σ * ((∏ j ∈ univ.erase i, φ (σ j) (x j)) * (fderiv ℝ (φ (σ i)) (x i)) (EuclideanSpace.single k 1))
     rw [(HasFDerivAt.fun_sum (u:=H) fun σ _ => ((((sm (σ i)).differentiable (by simp) (x i)).hasFDerivAt.mul_const (∏ j∈univ.erase i, φ (σ j) (x j))).const_mul (sg σ))).fderiv]; /-> ⊢ (∑ i_1 ∈ H, sg i_1 • (∏ j ∈ univ.erase i, φ (i_1 j) (x j)) • fderiv ℝ (φ (i_1 i)) (x i)) (EuclideanSpace.single k 1) = … -/ simp
    have e := e (x i); rw [Function.update_eq_self] at e
    --> e : ψ x = ∑ σ ∈ H, sg σ * (φ (σ i) (x i) * ∏ j ∈ univ.erase i, φ (σ j) (x j))
    simp only [d,e,ob,Fin.sum_univ_three,sq,sum_mul_sum]
    simp only [mul_sum,sum_div,← sum_add_distrib,← sum_sub_distrib,prod_mul_distrib]
    exact sum_congr rfl fun _ _ => sum_congr rfl fun _ _ => by ring
  --> σ : Perm (Fin N);  a : σ ∈ H
  --> ⊢ ∑ i_1 ∈ H, sg σ * sg i_1 * (T (σ i) (i_1 i) * ∏ j ∈ univ.erase i, O (σ j) (i_1 j)) = T (σ i) (σ i)
  · rw [sum_eq_single_of_mem σ a]; /-> ⊢ sg σ * sg σ * (T (σ i) (σ i) * ∏ j ∈ univ.erase i, O (σ j) (σ j)) = T (σ i) (σ i) -/ simp [sg2,o1]
    --> ⊢ ∀ b ∈ H, b ≠ σ → sg σ * sg b * (T (σ i) (b i) * ∏ j ∈ univ.erase i, O (σ j) (b j)) = 0
    intro τ b n; rw [oz a b]; /-> τ : Perm (Fin N);  b : τ ∈ H;  n : τ ≠ σ  ⊢ sg σ * sg τ * (T (σ i) (τ i) * 0) = 0 -/ simp
    --> τ : Perm (Fin N);  b : τ ∈ H;  n : τ ≠ σ  ⊢ ¬∀ k ∈ univ.erase i, τ k = σ k
    intro h; apply n; simp at h; refine Equiv.ext fun k => ?_
    --> h : ∀ (k : Fin N), ¬k = i → τ k = σ k;  k : Fin N
    obtain ⟨l,hl⟩ := τ.surjective (σ i); have := σ.injective; /-> l : Fin N;  hl : τ l = σ i;  this : Function.Injective ⇑σ -/ grind
 have h2 (i j : Fin N) : HI (fun x => 1/‖x j-x i‖*ψ x^2) (∑ σ∈H, (J (σ i) (σ i) (σ j) (σ j)-if ((σ i).1< u ↔ (σ j).1< u) then J (σ i) (σ j) (σ j) (σ i) else 0)) := by
  by_cases n : i=j; /-> n : i = j -/ simp [n,HI]
  --> n : ¬i = j
  refine (HI.sum H fun σ _ => HI.sum H fun τ _ => (HI.two (fun k => hO (σ k) (τ k)) n (hJ (σ i) (τ i) (σ j) (τ j))).mul (sg σ*sg τ)).cg (fun x => ?_) (sum_congr rfl fun σ a => ?_)
  --> x : Fin N → Space
  --> ⊢ ∑ i_1 ∈ H, ∑ i_2 ∈ H, sg i_1 * sg i_2 * (φ (i_1 i) (x i, x j).1 * φ (i_2 i) (x i, x j).1 * (φ (i_1 j) (x i, x j).2 * φ (i_2 j) (x i, x j).2 * (1 / ‖(x i, x j).2 - (x i, x j).1‖)) * ∏ l ∈ {i, j}ᶜ, φ (i_1 l) (x l) * φ (i_2 l) (x l)) = 1 / ‖x j - x i‖ * ψ x ^ 2
  · simp only [ψ,sq,sum_mul_sum]; simp only [mul_sum,P,← prod_mul_prod_compl {i,j},prod_pair n,prod_mul_distrib]
    --> ⊢ ∑ x_1 ∈ H, ∑ x_2 ∈ H, sg x_1 * sg x_2 * (φ (x_1 i) (x i) * φ (x_2 i) (x i) * (φ (x_1 j) (x j) * φ (x_2 j) (x j) * (1 / ‖x j - x i‖)) * ((∏ x_3 ∈ {i, j}ᶜ, φ (x_1 x_3) (x x_3)) * ∏ x_3 ∈ {i, j}ᶜ, φ (x_2 x_3) (x x_3))) = ∑ x_1 ∈ H, ∑ i_1 ∈ H, 1 / ‖x j - x i‖ * (sg x_1 * (φ (x_1 i) (x i) * φ (x_1 j) (x j) * ∏ i ∈ {i, j}ᶜ, φ (x_1 i) (x i)) * (sg i_1 * (φ (i_1 i) (x i) * φ (i_1 j) (x j) * ∏ i ∈ {i, j}ᶜ, φ (i_1 i) (x i))))
    exact sum_congr rfl fun _ _ => sum_congr rfl fun _ _ => by ring
  --> σ : Perm (Fin N);  a : σ ∈ H
  --> ⊢ ∑ i_1 ∈ H, sg σ * sg i_1 * (J (σ i) (i_1 i) (σ j) (i_1 j) * ∏ l ∈ {i, j}ᶜ, O (σ l) (i_1 l)) = J (σ i) (σ i) (σ j) (σ j) - …
  have z (τ) (b : τ∈H) (c : τ≠σ) (d : τ≠σ*swap i j) : ∏ k∈{i,j}ᶜ, O (σ k) (τ k)=0 := by
   apply oz a b; intro h; simp at h
   --> h : ∀ (k : Fin N), ¬k = i → ¬k = j → τ k = σ k  ⊢ False
   obtain ⟨l,hl⟩ := τ.surjective (σ i); obtain ⟨m,hm⟩ := τ.surjective (σ j); have := σ.injective
   --> l : Fin N;  hl : τ l = σ i;  m : Fin N;  hm : τ m = σ j;  this : Function.Injective ⇑σ
   have : (τ i=σ i ∧ τ j=σ j) ∨ (τ i=σ j ∧ τ j=σ i) := by clear * - h hl hm this n; grind
   rcases this with e|e
   --> this : Function.Injective ⇑σ;  e : τ i = σ i ∧ τ j = σ j
   · exact c (Equiv.ext fun k => by clear * - h e; /-> k : Fin N  ⊢ τ k = σ k -/ grind)
   --> this : Function.Injective ⇑σ;  e : τ i = σ j ∧ τ j = σ i
   · exact d (Equiv.ext fun k => by rw [Perm.mul_apply]; clear * - h e; /-> k : Fin N  ⊢ τ k = σ ((swap i j) k) -/ grind)
  simp only [mH.1 a]; split_ifs with e
  --> e : ↑i < u ↔ ↑j < u  ⊢ … = J (σ i) (σ i) (σ j) (σ j) - J (σ i) (σ j) (σ j) (σ i)
  · rw [sum_eq_add_of_mem σ (σ*swap i j) a (sH a e) (by simp [n]) (fun τ b c => by rw [z τ b c.1 c.2]; /-> τ : Perm (Fin N);  b : τ ∈ H;  c : τ ≠ σ ∧ τ ≠ σ * swap i j  ⊢ sg σ * sg τ * (J (σ i) (τ i) (σ j) (τ j) * 0) = 0 -/ simp)]
    --> ⊢ sg σ * sg σ * (J (σ i) (σ i) (σ j) (σ j) * ∏ l ∈ {i, j}ᶜ, O (σ l) (σ l)) + sg σ * sg (σ * swap i j) * (J (σ i) ((σ * swap i j) i) (σ j) ((σ * swap i j) j) * ∏ l ∈ {i, j}ᶜ, O (σ l) ((σ * swap i j) l)) = …
    rw [prod_eq_one (f:=fun k => O (σ k) ((σ*swap i j) k)) (fun k hk => by simp at hk; /-> k : Fin N;  hk : ¬k = i ∧ ¬k = j  ⊢ O (σ k) ((σ * swap i j) k) = 1 -/ simp [swap_apply_of_ne_of_ne hk.1 hk.2,o1])]
    --> ⊢ … + sg σ * sg (σ * swap i j) * (… * 1) = …
    simp [sgs _ n,sg2,o1,sub_eq_add_neg]
  --> e : ¬(↑i < u ↔ ↑j < u)  ⊢ … = J (σ i) (σ i) (σ j) (σ j) - 0
  · rw [sum_eq_single_of_mem σ a]; /-> ⊢ sg σ * sg σ * (J (σ i) (σ i) (σ j) (σ j) * ∏ l ∈ {i, j}ᶜ, O (σ l) (σ l)) = J (σ i) (σ i) (σ j) (σ j) - 0 -/ simp [sg2,o1]
    --> ⊢ ∀ b ∈ H, b ≠ σ → sg σ * sg b * (J (σ i) (b i) (σ j) (b j) * ∏ l ∈ {i, j}ᶜ, O (σ l) (b l)) = 0
    intro τ b c; rw [z τ b c]; /-> τ : Perm (Fin N);  b : τ ∈ H;  c : τ ≠ σ  ⊢ sg σ * sg τ * (J (σ i) (τ i) (σ j) (τ j) * 0) = 0 -/ simp
    --> τ : Perm (Fin N);  b : τ ∈ H;  c : τ ≠ σ  ⊢ τ ≠ σ * swap i j
    rintro rfl; apply e; /-> b : σ * swap i j ∈ H;  c : σ * swap i j ≠ σ  ⊢ ↑i < u ↔ ↑j < u -/ simpa [mH.1 a] using (mH.1 b i).symm
 refine ⟨ψ,H.card,Nat.cast_pos.2 (card_pos.2 ⟨1,mH.2 (by simp)⟩),sψ,?_,((HI.sum univ fun i _ => h1 0 _ (fun a b => .of (hK a b)) i).cg (fun x => by simp [kinetic,sum_div]) rfl).1,?_,?_⟩
 --> ⊢ Pauli u ψ
 · intro i j n e x; simp only [ψ,← sum_neg_distrib]
   --> i j : Fin N;  n : i ≠ j;  e : ↑i < u ↔ ↑j < u;  x : Fin N → Space
   --> ⊢ ∑ σ ∈ H, sg σ * P σ (x ∘ ⇑(swap i j)) = ∑ x_1 ∈ H, -(sg x_1 * P x_1 x)
   refine sum_nbij' (·*swap i j) (·*swap i j) (fun _ a => sH a e) (fun _ a => sH a e) (by simp) (by simp) fun σ _ => ?_
   --> σ : Perm (Fin N);  x✝ : σ ∈ H
   --> ⊢ sg σ * P σ (x ∘ ⇑(swap i j)) = -(sg (σ * swap i j) * P (σ * swap i j) x)
   simp only [sgs _ n,neg_mul,neg_neg,P]; rw [← Equiv.prod_comp (swap i j)]; /-> ⊢ sg σ * ∏ i_1, φ (σ ((swap i j) i_1)) ((x ∘ ⇑(swap i j)) ((swap i j) i_1)) = sg σ * ∏ i_1, φ ((σ * swap i j) i_1) (x i_1) -/ simp
 --> ⊢ HI (fun x => ψ x ^ 2) ↑(#H)
 · refine (HI.sum H fun σ _ => HI.sum H fun τ _ => (HI.pi (fun k => hO (σ k) (τ k))).mul (sg σ*sg τ)).cg (fun x => ?_) ?_
   --> x : Fin N → Space
   --> ⊢ ∑ i ∈ H, ∑ i_1 ∈ H, sg i * sg i_1 * ∏ i_2, φ (i i_2) (x i_2) * φ (i_1 i_2) (x i_2) = ψ x ^ 2
   · simp only [ψ,sq,sum_mul_sum,P,prod_mul_distrib]; /-> ⊢ ∑ x_1 ∈ H, ∑ x_2 ∈ H, sg x_1 * sg x_2 * ((∏ x_3, φ (x_1 x_3) (x x_3)) * ∏ x_3, φ (x_2 x_3) (x x_3)) = ∑ i ∈ H, ∑ j ∈ H, (sg i * ∏ i_1, φ (i i_1) (x i_1)) * (sg j * ∏ i, φ (j i) (x i)) -/ exact sum_congr rfl fun _ _ => sum_congr rfl fun _ _ => by ring
   --> ⊢ ∑ i ∈ H, ∑ i_1 ∈ H, sg i * sg i_1 * ∏ i_2, O (i i_2) (i_1 i_2) = ↑(#H)
   rw [cast_card]; refine sum_congr rfl fun σ a => ?_
   --> σ : Perm (Fin N);  a : σ ∈ H  ⊢ ∑ i ∈ H, sg σ * sg i * ∏ i_1, O (σ i_1) (i i_1) = 1
   rw [sum_eq_single_of_mem σ a]; /-> ⊢ sg σ * sg σ * ∏ i, O (σ i) (σ i) = 1 -/ simp [sg2,o1]
   --> ⊢ ∀ b ∈ H, b ≠ σ → sg σ * sg b * ∏ i, O (σ i) (b i) = 0
   intro τ b n; rw [oz a b _ fun h => n (Equiv.ext fun k => h k (mem_univ _))]; /-> τ : Perm (Fin N);  b : τ ∈ H;  n : τ ≠ σ  ⊢ sg σ * sg τ * 0 = 0 -/ simp
 --> ⊢ HI … (↑(#H) * …)
 refine ((HI.sum univ fun i _ => h1 V T hT i).add ((HI.sum univ fun i _ => HI.sum univ fun j _ => h2 i j).mul (1/2))).cg (fun x => ?_) ?_
 --> x : Fin N → Space
 --> ⊢ ∑ i, ((∑ k, (fderiv ℝ ψ x) (Pi.single i (EuclideanSpace.single k 1)) ^ 2) / 2 - V (x i) * ψ x ^ 2) + 1 / 2 * ∑ i, ∑ i_1, 1 / ‖x i_1 - x i‖ * ψ x ^ 2 = …
 · simp only [kinetic,sum_sub_distrib,← sum_mul,← sum_div]; /-> ⊢ (∑ i, ∑ k, …) / 2 - (∑ i, V (x i)) * ψ x ^ 2 + 1 / 2 * ((∑ i, ∑ i_1, 1 / ‖x i_1 - x i‖) * ψ x ^ 2) = (∑ i, ∑ i_1, (fderiv ℝ ψ x) (Pi.single i (EuclideanSpace.single i_1 1)) ^ 2) / (2 * 1) + … -/ ring
 --> ⊢ ∑ i, ∑ σ ∈ H, T (σ i) (σ i) + 1 / 2 * ∑ i, ∑ i_1, ∑ σ ∈ H, (J (σ i) (σ i) (σ i_1) (σ i_1) - if ↑(σ i) < u ↔ ↑(σ i_1) < u then J (σ i) (σ i_1) (σ i_1) (σ i) else 0) = ↑(#H) * …
 have e1 (f : Fin N → ℝ) : ∑ i, ∑ σ∈H, f (σ i)=H.card*∑ i, f i := by rw [sum_comm]; /-> ⊢ ∑ y ∈ H, ∑ x, f (y x) = ↑(#H) * ∑ i, f i -/ simp [Equiv.sum_comp]
 have e2 (f : Fin N → Fin N → ℝ) : ∑ i, ∑ j, ∑ σ∈H, f (σ i) (σ j)=H.card*∑ i, ∑ j, f i j := by
  rw [← e1]; refine sum_congr rfl fun i _ => ?_; rw [sum_comm]; /-> i : Fin N;  x✝ : i ∈ univ  ⊢ ∑ y ∈ H, ∑ x, f (y i) (y x) = ∑ σ ∈ H, ∑ j, f (σ i) j -/ simp [Equiv.sum_comp]
 rw [e1 fun i => T i i,e2 fun i j => J i i j j-if (i.1< u ↔ j.1< u) then J i j j i else 0]; /-> ⊢ ↑(#H) * ∑ i, T i i + 1 / 2 * (↑(#H) * …) = ↑(#H) * (∑ i, T i i + 1 / 2 * ∑ i, ∑ j, (J i i j j - if ↑i < u ↔ ↑j < u then J i j j i else 0)) -/ ring
open Filter Topology in
lemma cutoff (u nu) (ψ : (Fin N → Space) → ℝ) (n E U : ℝ) (hn : 0< n) (sm : ContDiff ℝ (⊤:ℕ∞) ψ) (pa : Pauli u ψ) (h : HI (fun x => ψ x^2) n)
 (ki : Integrable (kinetic (fun _ => 1) ψ))
 (e : HI (fun x => kinetic (fun _ => 1) ψ x+(molecule N u nu).potential x*ψ x^2) (n*E)) (l : E<U) : ∃ f, (molecule N u nu).IsState f ∧ (molecule N u nu).energy f<U := by
 let b : ContDiffBump (0:Space) := ⟨1,2,one_pos,one_lt_two⟩
 obtain ⟨χ,cs,cc,c0,cp⟩ : ∃ χ : (Fin N → Space) → ℝ, ContDiff ℝ (⊤:ℕ∞) χ ∧ HasCompactSupport χ ∧ χ 0=1 ∧ ∀ x (σ : Perm (Fin N)), χ (x∘σ)=χ x := by
  refine ⟨fun x => ∏ i, b (x i),contDiff_prod fun i _ => b.contDiff.comp (contDiff_apply ℝ Space i),?_,?_,fun x σ => Equiv.prod_comp σ fun i => b (x i)⟩
  --> ⊢ HasCompactSupport fun x => ∏ i, ↑b (x i)
  · refine .intro (isCompact_univ_pi fun _ => b.hasCompactSupport) fun x hx => ?_
    --> x : Fin N → Space;  hx : x ∉ Set.univ.pi fun x => tsupport ↑b  ⊢ ∏ i, ↑b (x i) = 0
    simp only [Set.mem_univ_pi,not_forall] at hx; obtain ⟨i,hi⟩ := hx
    --> i : Fin N;  hi : x i ∉ tsupport ↑b
    exact prod_eq_zero (mem_univ i) (image_eq_zero_of_notMem_tsupport hi)
  --> ⊢ (fun x => ∏ i, ↑b (x i)) 0 = 1
  · exact prod_eq_one fun i _ => b.one_of_mem_closedBall (by simp [b])
 have L {g f : (Fin N → Space) → ℝ} (c : Continuous g) (k : HasCompactSupport g) (i : Integrable f) : ∃ F : ℝ → ℝ, Continuous F ∧ F 0=g 0*(∫ x, f x) ∧ ∀ t, HI (fun x => g (t•x)*f x) (F t) := by
  obtain ⟨C,hC⟩ := c.bounded_above_of_compact_support k
  --> C : ℝ;  hC : ∀ (x : Fin N → Space), ‖g x‖ ≤ C
  have j (t : ℝ) : Integrable fun x => g (t•x)*f x := i.bdd_mul (Continuous.aestronglyMeasurable (by fun_prop)) (.of_forall fun x => hC _)
  refine ⟨_,?_,?_,fun t => .of (j t)⟩
  --> ⊢ Continuous fun t => ∫ (x : Fin N → Space), g (t • x) * f x
  · exact continuous_of_dominated (fun t => (j t).1) (fun t => .of_forall fun x => by rw [norm_mul]; grw [hC]) (i.norm.const_mul C) (.of_forall fun x => by fun_prop)
  --> ⊢ ∫ (x : Fin N → Space), g (0 • x) * f x = g 0 * ∫ (x : Fin N → Space), f x
  · simp [integral_const_mul]
 let v (p : Fin N×Fin 3) : Fin N → Space := Pi.single p.1 (EuclideanSpace.single p.2 1)
 have ke (f x) : kinetic (fun _ => 1) f x=∑ p, fderiv ℝ f x (v p)^2/2 := by simp [kinetic,Fintype.sum_prod_type,v]
 --> ke : ∀ (f : (Fin N → Space) → ℝ) (x : Fin N → Space), kinetic (fun x => 1) f x = ∑ p, (fderiv ℝ f x) (v p) ^ 2 / 2
 have dc (p) : Continuous fun x => fderiv ℝ χ x (v p) := (cs.continuous_fderiv (by simp)).clm_apply continuous_const
 have mi (p) : Integrable fun x => ψ x*fderiv ℝ ψ x (v p) := by
  refine (h.1.add ki).mono' (sm.continuous.mul ((sm.continuous_fderiv (by simp)).clm_apply continuous_const)).aestronglyMeasurable (.of_forall fun x => ?_)
  --> x : Fin N → Space  ⊢ ‖ψ x * (fderiv ℝ ψ x) (v p)‖ ≤ ((fun x => ψ x ^ 2) + kinetic (fun x => 1) ψ) x
  have := single_le_sum (f:=fun p => fderiv ℝ ψ x (v p)^2/2) (fun _ _ => by positivity) (mem_univ p)
  --> this : (fderiv ℝ ψ x) (v p) ^ 2 / 2 ≤ ∑ x_1, (fderiv ℝ ψ x) (v x_1) ^ 2 / 2
  simp only [Pi.add_apply,ke,norm_eq_abs,abs_le] at this ⊢
  --> ⊢ -(ψ x ^ 2 + ∑ p, (fderiv ℝ ψ x) (v p) ^ 2 / 2) ≤ ψ x * (fderiv ℝ ψ x) (v p) ∧ ψ x * (fderiv ℝ ψ x) (v p) ≤ ψ x ^ 2 + ∑ p, (fderiv ℝ ψ x) (v p) ^ 2 / 2
  constructor <;> nlinarith [sq_nonneg (ψ x+fderiv ℝ ψ x (v p)),sq_nonneg (ψ x-fderiv ℝ ψ x (v p)),sq_nonneg (ψ x)]
 obtain ⟨A,Ac,A0,Ah⟩ := L (cs.continuous.mul cs.continuous) cc.mul_left h.1
 --> A : ℝ → ℝ;  Ac : Continuous A;  A0 : A 0 = (χ * χ) 0 * ∫ (x : Fin N → Space), ψ x ^ 2
 --> Ah : ∀ (t : ℝ), HI (fun x => (χ * χ) (t • x) * ψ x ^ 2) (A t)
 obtain ⟨B,Bc,B0,Bh⟩ := L (cs.continuous.mul cs.continuous) cc.mul_left e.1
 --> B : ℝ → ℝ;  Bc : Continuous B
 --> B0 : B 0 = (χ * χ) 0 * ∫ (x : Fin N → Space), kinetic (fun x => 1) ψ x + (molecule N u nu).potential x * ψ x ^ 2
 --> Bh : ∀ (t : ℝ), HI (fun x => (χ * χ) (t • x) * (kinetic (fun x => 1) ψ x + (molecule N u nu).potential x * ψ x ^ 2)) (B t)
 choose C Cc _ Ch using fun p => L ((dc p).mul cs.continuous) cc.mul_left (mi p)
 --> C : Fin N × Fin 3 → ℝ → ℝ;  Cc : ∀ (p : Fin N × Fin 3), Continuous (C p)
 --> h✝ : ∀ (p : Fin N × Fin 3), C p 0 = ((fun x => (fderiv ℝ χ x) (v p)) * χ) 0 * ∫ (x : Fin N → Space), ψ x * (fderiv ℝ ψ x) (v p)
 --> Ch : ∀ (p : Fin N × Fin 3) (t : ℝ), HI (fun x => ((fun x => (fderiv ℝ χ x) (v p)) * χ) (t • x) * (ψ x * (fderiv ℝ ψ x) (v p))) (C p t)
 choose D Dc _ Dh using fun p => L ((dc p).mul (dc p)) (cc.fderiv_apply ℝ (v p)).mul_left h.1
 --> D : Fin N × Fin 3 → ℝ → ℝ;  Dc : ∀ (p : Fin N × Fin 3), Continuous (D p)
 --> h✝ : ∀ (p : Fin N × Fin 3), D p 0 = ((fun x => (fderiv ℝ χ x) (v p)) * fun x => (fderiv ℝ χ x) (v p)) 0 * ∫ (x : Fin N → Space), ψ x ^ 2
 --> Dh : ∀ (p : Fin N × Fin 3) (t : ℝ), HI (fun x => ((fun x => (fderiv ℝ χ x) (v p)) * fun x => (fderiv ℝ χ x) (v p)) (t • x) * ψ x ^ 2) (D p t)
 simp only [Pi.mul_apply,c0,one_mul,h.2,e.2] at A0 B0 Ah Bh Ch Dh
 --> Ah : ∀ (t : ℝ), HI (fun x => χ (t • x) * χ (t • x) * ψ x ^ 2) (A t)
 --> Bh : ∀ (t : ℝ), HI (fun x => χ (t • x) * χ (t • x) * …) (B t)
 --> Ch : ∀ (p : Fin N × Fin 3) (t : ℝ), HI (fun x => (fderiv ℝ χ (t • x)) (v p) * χ (t • x) * (ψ x * (fderiv ℝ ψ x) (v p))) (C p t)
 --> Dh : ∀ (p : Fin N × Fin 3) (t : ℝ), HI (fun x => (fderiv ℝ χ (t • x)) (v p) * (fderiv ℝ χ (t • x)) (v p) * ψ x ^ 2) (D p t)
 --> A0 : A 0 = n;  B0 : B 0 = n * E
 have ev : ∀ᶠ t in 𝓝 (0:ℝ), 0<A t ∧ B t+∑ p, (t*C p t+t^2/2*D p t)<A t*U :=
  (continuousAt_const.eventually_lt Ac.continuousAt (by rwa [A0])).and (ContinuousAt.eventually_lt (Continuous.continuousAt (by fun_prop)) (by fun_prop) (by simp [A0,B0,hn,l]))
 obtain ⟨t,t0,tp,tl⟩ := ev.exists_gt
 --> t : ℝ;  t0 : 0 < t;  tp : 0 < A t;  tl : B t + ∑ p, (t * C p t + t ^ 2 / 2 * D p t) < A t * U
 obtain ⟨c,hc⟩ : ∃ c : ℝ, c^2=(A t)⁻¹ := ⟨_,sq_sqrt (by positivity)⟩
 refine ⟨fun x => c*(χ (t•x)*ψ x),⟨by fun_prop,(cc.comp_smul t0.ne').mul_right.mul_left,?_,?_⟩,?_⟩
 --> ⊢ (molecule N u nu).Allowed fun x => c * (χ (t • x) * ψ x)
 · intro i j a b x; show c*(χ ((t•x)∘swap i j)*_)=_; rw [cp,pa i j a b]; /-> i j : Fin N;  a : i ≠ j;  b : ↑i < u ↔ ↑j < u;  x : Fin N → Space  ⊢ c * (χ (t • x) * -ψ x) = -(fun x => c * (χ (t • x) * ψ x)) x -/ ring
 --> ⊢ ∫ (x : Fin N → Space), (fun x => c * (χ (t • x) * ψ x)) x ^ 2 = 1
 · exact (((Ah t).mul (c^2)).cg (fun x => by ring) (by rw [hc]; field_simp)).2
 --> ⊢ ((molecule N u nu).energy fun x => c * (χ (t • x) * ψ x)) < U
 refine lt_of_eq_of_lt ((((Bh t).add (HI.sum univ fun p _ => ((Ch p t).mul t).add ((Dh p t).mul (t^2/2)))).mul (c^2)).cg (fun x => ?_) rfl).2 (by rwa [hc,inv_mul_lt_iff₀ tp])
 --> x : Fin N → Space
 --> ⊢ c ^ 2 * (χ (t • x) * χ (t • x) * (kinetic (fun x => 1) ψ x + (molecule N u nu).potential x * ψ x ^ 2) + ∑ i, (t * ((fderiv ℝ χ (t • x)) (v i) * χ (t • x) * (ψ x * (fderiv ℝ ψ x) (v i))) + t ^ 2 / 2 * ((fderiv ℝ χ (t • x)) (v i) * (fderiv ℝ χ (t • x)) (v i) * ψ x ^ 2))) = kinetic (molecule N u nu).mass (fun x => c * (χ (t • x) * ψ x)) x + (molecule N u nu).potential x * (fun x => c * (χ (t • x) * ψ x)) x ^ 2
 have d (w) : fderiv ℝ (fun x => c*(χ (t•x)*ψ x)) x w=c*(χ (t•x)*fderiv ℝ ψ x w+ψ x*(t*fderiv ℝ χ (t•x) w)) := by
  erw [((((cs.differentiable (by simp) _).hasFDerivAt.comp x ((hasFDerivAt_id x).const_smul t)).mul (sm.differentiable (by simp) x).hasFDerivAt).const_mul c).fderiv]; /-> ⊢ (c • ((χ ∘ (t • id)) x • fderiv ℝ ψ x + ψ x • fderiv ℝ χ ((t • id) x) ∘SL (t • ContinuousLinearMap.id ℝ (Fin N → Space)))) w = … -/ simp [mul_add]
 have : kinetic (molecule N u nu).mass (fun x => c*(χ (t•x)*ψ x)) x=c^2*(χ (t•x)^2*kinetic (fun _ => 1) ψ x+∑ p, (t*(fderiv ℝ χ (t•x) (v p)*χ (t•x)*(ψ x*fderiv ℝ ψ x (v p)))+t^2/2*(fderiv ℝ χ (t•x) (v p)*fderiv ℝ χ (t•x) (v p)*ψ x^2))) := by
  simp only [molecule,ke,d,mul_sum,← sum_add_distrib]; /-> ⊢ ∑ x_1, (c * (χ (t • x) * (fderiv ℝ ψ x) (v x_1) + ψ x * (t * (fderiv ℝ χ (t • x)) (v x_1)))) ^ 2 / 2 = ∑ i, c ^ 2 * (χ (t • x) ^ 2 * ((fderiv ℝ ψ x) (v i) ^ 2 / 2) + (t * ((fderiv ℝ χ (t • x)) (v i) * χ (t • x) * (ψ x * (fderiv ℝ ψ x) (v i))) + t ^ 2 / 2 * ((fderiv ℝ χ (t • x)) (v i) * (fderiv ℝ χ (t • x)) (v i) * ψ x ^ 2))) -/ exact sum_congr rfl fun _ _ => by ring
 --> this : kinetic (molecule N u nu).mass (fun x => c * (χ (t • x) * ψ x)) x = c ^ 2 * (χ (t • x) ^ 2 * kinetic (fun x => 1) ψ x + ∑ p, (t * ((fderiv ℝ χ (t • x)) (v p) * χ (t • x) * (ψ x * (fderiv ℝ ψ x) (v p))) + t ^ 2 / 2 * ((fderiv ℝ χ (t • x)) (v p) * (fderiv ℝ χ (t • x)) (v p) * ψ x ^ 2)))
 rw [this]; /-> ⊢ … = c ^ 2 * (χ (t • x) ^ 2 * kinetic (fun x => 1) ψ x + ∑ p, (t * ((fderiv ℝ χ (t • x)) (v p) * χ (t • x) * (ψ x * (fderiv ℝ ψ x) (v p))) + t ^ 2 / 2 * ((fderiv ℝ χ (t • x)) (v p) * (fderiv ℝ χ (t • x)) (v p) * ψ x ^ 2))) + … -/ ring
end
section
abbrev Sp := Metric.sphere (0:Space) 1
instance spM : MeasureSpace Sp := ⟨(volume : Measure Space).toSphere⟩
instance : IsFiniteMeasure (volume : Measure Sp) := inferInstanceAs (IsFiniteMeasure (volume : Measure Space).toSphere)
instance : (volume : Measure Sp).IsOpenPosMeasure := inferInstanceAs ((volume : Measure Space).toSphere.IsOpenPosMeasure)
lemma spI {f : Sp → ℝ} (h : Continuous f) : Integrable f := h.integrable_of_hasCompactSupport (.of_compactSpace f)
lemma sp1 (w : Sp) : w.1 0^2+w.1 1^2+w.1 2^2=1 := by rw [← nsq]; simp
lemma spC {f : ℝ → Sp → ℝ} (h : Continuous fun p : ℝ×Sp => f p.1 p.2) : Continuous fun r => ∫ w, f r w := by
 simpa using continuous_parametric_integral_of_continuous (μ:=volume) (f:=f) h isCompact_univ
lemma spD {f g : ℝ → Sp → ℝ} (c : ∀ r, Continuous (f r)) (h : Continuous fun p : ℝ×Sp => g p.1 p.2) (d : ∀ r w, HasDerivAt (f · w) (g r w) r) (r) : HasDerivAt (fun r => ∫ w, f r w) (∫ w, g r w) r := by
 obtain ⟨C,hC⟩ := ((isCompact_closedBall r 1).prod isCompact_univ).exists_bound_of_continuousOn h.continuousOn
 --> C : ℝ;  hC : ∀ x ∈ Metric.closedBall r 1 ×ˢ Set.univ, ‖g x.1 x.2‖ ≤ C
 exact (hasDerivAt_integral_of_dominated_loc_of_deriv_le (F':=g) (Metric.closedBall_mem_nhds r one_pos) (.of_forall fun r => (spI (c r)).1) (spI (c r)) (spI (h.comp (Continuous.prodMk_right r))).1 (.of_forall fun w x hx => hC (x,w) ⟨hx,trivial⟩) (integrable_const C) (.of_forall fun w x _ => d x w)).2
lemma shell {a b : ℝ} (ha : 0≤ a) (hb : a≤ b) (F : Space → ℝ) (G : ℝ → Sp → ℝ) (c : Continuous fun p : ℝ×Sp => G p.1 p.2)
 (e : ∀ r, 0< r → ∀ w : Sp, r^2*F (r•w.1)=G r w) : HI (fun x => if ‖x‖∈Set.Ioc a b then F x else 0) (∫ r in a..b, ∫ w, G r w) := by
 let f (x : Space) := if ‖x‖∈Set.Ioc a b then F x else 0
 let g (p : Sp×Set.Ioi (0:ℝ)) := (Set.Ioc a b).indicator (G · p.1) p.2/p.2.1^2
 have R (u : ℝ → ℝ) (c : Continuous u) : Integrable (fun r : Set.Ioi (0:ℝ) => (Set.Ioc a b).indicator u r/r.1^2) (.volumeIoiPow 2) ∧ ∫ r : Set.Ioi (0:ℝ), (Set.Ioc a b).indicator u r/r.1^2 ∂.volumeIoiPow 2=∫ r in a..b, u r := by
  have z (r : Set.Ioi (0:ℝ)) (v : ℝ) : (ENNReal.ofReal (r.1^2)).toReal•(v/r.1^2)=v := by
   have : 0< r.1 := r.2
   rw [ENNReal.toReal_ofReal (sq_nonneg _),smul_eq_mul]; /-> ⊢ ↑r ^ 2 * (v / ↑r ^ 2) = v -/ field_simp
  rw [Measure.volumeIoiPow,integrable_withDensity_iff_integrable_smul' (by fun_prop) (by simp),integral_withDensity_eq_integral_toReal_smul (by fun_prop) (by simp)]
  --> ⊢ Integrable (fun x => (ENNReal.ofReal (↑x ^ 2)).toReal • ((Set.Ioc a b).indicator u ↑x / ↑x ^ 2)) (Measure.comap Subtype.val volume) ∧ ∫ (x : ↑(Set.Ioi 0)), (ENNReal.ofReal (↑x ^ 2)).toReal • ((Set.Ioc a b).indicator u ↑x / ↑x ^ 2) ∂Measure.comap Subtype.val volume = ∫ (r : ℝ) in a..b, u r
  simp only [z]; constructor
  --> ⊢ Integrable (fun x => (Set.Ioc a b).indicator u ↑x) (Measure.comap Subtype.val volume)
  · exact (integrableOn_iff_comap_subtypeVal measurableSet_Ioi).1 (c.integrableOn_Ioc.integrable_indicator measurableSet_Ioc).integrableOn
  --> ⊢ ∫ (x : ↑(Set.Ioi 0)), (Set.Ioc a b).indicator u ↑x ∂Measure.comap Subtype.val volume = ∫ (r : ℝ) in a..b, u r
  · rw [integral_subtype_comap measurableSet_Ioi,setIntegral_indicator measurableSet_Ioc,Set.inter_eq_right.2 (show Set.Ioc a b ⊆ Set.Ioi 0 from fun x hx => ha.trans_lt hx.1),intervalIntegral.integral_of_le hb]
 have gi : Integrable g ((volume : Measure Sp).prod (.volumeIoiPow 2)) := by
  refine (integrable_prod_iff' (Measurable.aestronglyMeasurable ?_)).2 ⟨.of_forall fun r => spI ?_,(R _ (spC (f:=fun r w => |G r w|) c.abs)).1.congr (.of_forall fun r => ?_)⟩
  --> ⊢ Measurable g
  · simp only [g,Set.indicator_apply]
    --> ⊢ Measurable fun p => (if ↑p.2 ∈ Set.Ioc a b then G (↑p.2) p.1 else 0) / ↑p.2 ^ 2
    exact (Measurable.ite (measurableSet_Ioc.preimage (by fun_prop)) (c.comp (f:=fun p : Sp×Set.Ioi (0:ℝ) => (p.2.1,p.1)) (by fun_prop)).measurable measurable_const).div (by fun_prop)
  --> r : ↑(Set.Ioi 0)  ⊢ Continuous fun x => g (x, r)
  · simp only [g,Set.indicator_apply]; split_ifs; /-> h✝ : ↑r ∈ Set.Ioc a b  ⊢ Continuous fun x => G (↑r) x / ↑r ^ 2 -/ exacts [(c.comp (Continuous.prodMk_right r.1)).div_const _,continuous_const]
  --> r : ↑(Set.Ioi 0)
  --> ⊢ (fun r => (Set.Ioc a b).indicator (fun r => ∫ (w : ↑Sp), |G r w|) ↑r / ↑r ^ 2) r = (fun y => ∫ (x : ↑Sp), ‖g (x, y)‖) r
  · simp only [g,Set.indicator_apply]; /-> ⊢ (if ↑r ∈ Set.Ioc a b then ∫ (w : ↑Sp), |G (↑r) w| else 0) / ↑r ^ 2 = ∫ (x : ↑Sp), ‖(if ↑r ∈ Set.Ioc a b then G (↑r) x else 0) / ↑r ^ 2‖ -/ split_ifs <;> simp [integral_div]
 have m := (volume : Measure Space).measurePreserving_homeomorphUnitSphereProd
 --> m : MeasurePreserving (⇑(homeomorphUnitSphereProd Space)) (Measure.comap Subtype.val volume) (volume.toSphere.prod (Measure.volumeIoiPow (Module.finrank ℝ Space - 1)))
 rw [finrank_euclideanSpace_fin] at m
 --> m : MeasurePreserving (⇑(homeomorphUnitSphereProd Space)) (Measure.comap Subtype.val volume) (volume.toSphere.prod (Measure.volumeIoiPow (3 - 1)))
 have q (x : ({0}ᶜ : Set Space)) : g (homeomorphUnitSphereProd Space x)=f x := by
  obtain ⟨⟨w,r,(hr : 0< r)⟩,rfl⟩ := (homeomorphUnitSphereProd Space).symm.surjective x
  --> w : ↑(Metric.sphere 0 1);  r : ℝ;  hr : 0 < r
  --> ⊢ g ((homeomorphUnitSphereProd Space) ((homeomorphUnitSphereProd Space).symm (w, ⟨r, hr⟩))) = f ↑((homeomorphUnitSphereProd Space).symm (w, ⟨r, hr⟩))
  rw [Homeomorph.apply_symm_apply]
  --> ⊢ g (w, ⟨r, hr⟩) = f ↑((homeomorphUnitSphereProd Space).symm (w, ⟨r, hr⟩))
  simp [g,f,norm_smul,abs_of_pos hr,Set.indicator_apply,← e r hr,ite_div,hr.ne']
 have ms := (measurableSet_singleton (0:Space)).compl
 --> ms : MeasurableSet {0}ᶜ
 constructor
 --> ⊢ Integrable (fun x => if ‖x‖ ∈ Set.Ioc a b then F x else 0) volume
 · have : IntegrableOn f {0}ᶜ := (integrableOn_iff_comap_subtypeVal ms).2 (((m.integrable_comp_emb (Homeomorph.measurableEmbedding _)).2 gi).congr (.of_forall q))
   rwa [IntegrableOn,restrict_compl_singleton] at this
 --> ⊢ ∫ (x : Space), (fun x => if ‖x‖ ∈ Set.Ioc a b then F x else 0) x = ∫ (r : ℝ) in a..b, ∫ (w : ↑Sp), G r w
 have := m.integral_comp (Homeomorph.measurableEmbedding _) g
 --> this : ∫ (x : ↑{0}ᶜ), g ((homeomorphUnitSphereProd Space) x) ∂Measure.comap Subtype.val volume = ∫ (y : ↑(Metric.sphere 0 1) × ↑(Set.Ioi 0)), g y ∂volume.toSphere.prod (Measure.volumeIoiPow (3 - 1))
 simp only [q] at this
 --> this : ∫ (x : ↑{0}ᶜ), f ↑x ∂Measure.comap Subtype.val volume = …
 rw [integral_subtype_comap ms,restrict_compl_singleton] at this
 --> this : ∫ (x : Space), f x ∂volume = …
 refine this.trans ((integral_prod_symm _ gi).trans ?_)
 --> ⊢ ∫ (y : ↑(Set.Ioi 0)), ∫ (x : ↑Sp), g (x, y) ∂Measure.volumeIoiPow 2 = ∫ (r : ℝ) in a..b, ∫ (w : ↑Sp), G r w
 rw [← (R _ (spC c)).2]; congr 1; ext r; simp only [g,Set.indicator_apply]; /-> r : ↑(Set.Ioi 0)  ⊢ ∫ (x : ↑Sp), (if ↑r ∈ Set.Ioc a b then G (↑r) x else 0) / ↑r ^ 2 = (if ↑r ∈ Set.Ioc a b then ∫ (w : ↑Sp), G (↑r) w else 0) / ↑r ^ 2 -/ split_ifs <;> simp [integral_div]
lemma spRot (R : Space ≃ₗᵢ[ℝ] Space) {f : Space → ℝ} (c : Continuous f) : ∫ w : Sp, f (R w)=∫ w : Sp, f w := …  -- left out, as it's proved elsewhere
abbrev ee (i : Fin 3) : Space := EuclideanSpace.single i 1
def tv (k : Fin 3) (x : Space) : Space := x k•ee (k+1)-x (k+1)•ee k
lemma spL {f : Space → ℝ} (h : ContDiff ℝ (⊤:ℕ∞) f) (k) : ∫ w : Sp, fderiv ℝ f w (tv k w)=0 := by
 let p (x : Space) := x k•ee k+x (k+1)•ee (k+1)
 let R (t : ℝ) (x : Space) := x-p x+(cos t•p x+sin t•tv k x)
 have c := h.continuous; have c' := h.continuous_fderiv (by simp)
 --> c : Continuous f;  c' : Continuous (fderiv ℝ f)
 have e (t) : ∫ w : Sp, f (R t w)=∫ w : Sp, f w := by
  let l : Space →ₗᵢ[ℝ] Space := ⟨⟨⟨R t,fun x y => by simp only [R,p,tv,PiLp.add_apply]; module⟩,fun a x => by simp only [R,p,tv,PiLp.smul_apply,smul_eq_mul,RingHom.id_apply]; module⟩,fun x => by
   --> x : Space  ⊢ ‖{ toFun := R t, map_add' := ⋯, map_smul' := ⋯ } x‖ = ‖x‖
   show ‖R t x‖=_
   --> ⊢ ‖R t x‖ = ‖x‖
   rw [← sq_eq_sq₀ (norm_nonneg _) (norm_nonneg _),nsq,nsq]; have := sin_sq_add_cos_sq t
   --> this : sin t ^ 2 + cos t ^ 2 = 1
   --> ⊢ (R t x).ofLp 0 ^ 2 + (R t x).ofLp 1 ^ 2 + (R t x).ofLp 2 ^ 2 = x.ofLp 0 ^ 2 + x.ofLp 1 ^ 2 + x.ofLp 2 ^ 2
   fin_cases k <;> simp [R,p,tv] <;> grind⟩
  exact spRot (l.toLinearIsometryEquiv rfl) c
 have d := spD (f:=fun t w => f (R t w)) (g:=fun t w => fderiv ℝ f (R t w) ((-sin t)•p w+cos t•tv k w)) (by unfold R p tv; fun_prop) (by unfold R p tv; /-> ⊢ Continuous fun p => (fderiv ℝ f (↑p.2 - ((↑p.2).ofLp k • ee k + (↑p.2).ofLp (k + 1) • ee (k + 1)) + (cos p.1 • ((↑p.2).ofLp k • ee k + (↑p.2).ofLp (k + 1) • ee (k + 1)) + sin p.1 • ((↑p.2).ofLp k • ee (k + 1) - (↑p.2).ofLp (k + 1) • ee k)))) (-sin p.1 • ((↑p.2).ofLp k • ee k + (↑p.2).ofLp (k + 1) • ee (k + 1)) + cos p.1 • ((↑p.2).ofLp k • ee (k + 1) - (↑p.2).ofLp (k + 1) • ee k)) -/ fun_prop)
  (fun t w => (h.differentiable (by simp) _).hasFDerivAt.comp_hasDerivAt t ((((hasDerivAt_cos t).smul_const _).add ((hasDerivAt_sin t).smul_const _)).const_add _)) 0
 --> d : HasDerivAt (fun r => ∫ (w : ↑Sp), f (R r ↑w)) (∫ (w : ↑Sp), (fderiv ℝ f (R 0 ↑w)) (-sin 0 • p ↑w + cos 0 • tv k ↑w)) 0
 simp only [e] at d
 --> d : HasDerivAt (fun r => ∫ (w : ↑Sp), f ↑w) … 0
 simpa [R] using d.unique (hasDerivAt_const _ _)
open MvPolynomial
abbrev Po := MvPolynomial (Fin 3) ℝ
def pe (p : Po) (x : Space) : ℝ := eval (fun i => x i) p
lemma peS (p) : ContDiff ℝ (⊤:ℕ∞) (pe p) := by
 unfold pe; induction p using MvPolynomial.induction_on <;> simp <;> fun_prop
def LL (k : Fin 3) : Derivation ℝ Po Po := (X k : Po)•pderiv (k+1)-(X (k+1) : Po)•pderiv k
lemma LLa (k p) : LL k p=X k*pderiv (k+1) p-X (k+1)*pderiv k p := rfl
lemma peD (p k x) : fderiv ℝ (pe p) x (tv k x)=pe (LL k p) x := by
 have d (p) := (peS p).differentiable (by simp) x
 --> d : ∀ (p : Po), DifferentiableAt ℝ (pe p) x
 induction p using MvPolynomial.induction_on with
 --> a : ℝ  ⊢ (fderiv ℝ (pe (C a)) x) (tv k x) = pe ((LL k) (C a)) x
 | C a => unfold pe; /-> ⊢ (fderiv ℝ (fun x => (eval fun i => x.ofLp i) (C a)) x) (tv k x) = (eval fun i => x.ofLp i) ((LL k) (C a)) -/ simp
 --> p q : MvPolynomial (Fin 3) ℝ;  a : (fderiv ℝ (pe p) x) (tv k x) = pe ((LL k) p) x
 --> b : (fderiv ℝ (pe q) x) (tv k x) = pe ((LL k) q) x
 --> ⊢ (fderiv ℝ (pe (p + q)) x) (tv k x) = pe ((LL k) (p + q)) x
 | add p q a b => rw [show pe (p+q)=pe p+pe q by ext; simp [pe],fderiv_add (d p) (d q),ContinuousLinearMap.add_apply,a,b]; /-> ⊢ pe ((LL k) p) x + pe ((LL k) q) x = pe ((LL k) (p + q)) x -/ simp [pe]
 | mul_X p i a =>
  --> p : MvPolynomial (Fin 3) ℝ;  i : Fin 3;  a : (fderiv ℝ (pe p) x) (tv k x) = pe ((LL k) p) x
  --> ⊢ (fderiv ℝ (pe (p * X i)) x) (tv k x) = pe ((LL k) (p * X i)) x
  rw [show pe (p*X i)=pe p*⇑(EuclideanSpace.proj i : Space →L[ℝ] ℝ) by ext; simp [pe],fderiv_mul (d p) (by fun_prop),ContinuousLinearMap.fderiv]
  --> ⊢ (pe p x • EuclideanSpace.proj i + (EuclideanSpace.proj i) x • fderiv ℝ (pe p) x) (tv k x) = pe ((LL k) (p * X i)) x
  simp only [ContinuousLinearMap.add_apply,ContinuousLinearMap.smul_apply,a,Derivation.leibniz]
  --> ⊢ pe p x • (EuclideanSpace.proj i) (tv k x) + (EuclideanSpace.proj i) x • pe ((LL k) p) x = pe (p • (LL k) (X i) + X i • (LL k) p) x
  fin_cases k <;> fin_cases i <;> simp [pe,tv,LLa,pderiv_X]
def pC : Po →ₐ[ℝ] C(Sp,ℝ) := aeval fun i => ⟨fun w => w.1 i,by fun_prop⟩
lemma pCa (p w) : pC p w=pe p w := by
 unfold pC pe; induction p using MvPolynomial.induction_on <;> simp_all
abbrev Hs := Lp ℝ 2 (volume : Measure Sp)
def tL : C(Sp,ℝ) →L[ℝ] Hs := ContinuousMap.toLp 2 volume ℝ
open scoped RealInnerProductSpace
lemma tLi (f g) : ⟪tL f,tL g⟫=∫ w, f w*g w := by rw [tL,ContinuousMap.inner_toLp]; /-> ⊢ ∫ (x : ↑Sp), g x * (starRingEnd ℝ) (f x) = ∫ (w : ↑Sp), f w * g w -/ simp [mul_comm]
def io : Po →ₗ[ℝ] Hs := tL.toLinearMap∘ₗpC.toLinearMap
lemma ioa (p) : io p=tL (pC p) := rfl
lemma weak {f : Space → ℝ} (h : ContDiff ℝ (⊤:ℕ∞) f) (k) (g l : C(Sp,ℝ)) (a : ∀ w, g w=f w) (b : ∀ w, l w=fderiv ℝ f w (tv k w)) (p) : ⟪io (LL k p),tL g⟫= -⟪io p,tL l⟫ := by
 rw [ioa,ioa,tLi,tLi,eq_neg_iff_add_eq_zero,← integral_add (spI (by fun_prop)) (spI (by fun_prop)),← spL ((peS p).mul h) k]
 --> ⊢ ∫ (a : ↑Sp), (pC ((LL k) p)) a * g a + (pC p) a * l a = ∫ (w : ↑Sp), (fderiv ℝ (fun x => pe p x * f x) ↑w) (tv k ↑w)
 congr 1; ext w; rw [fderiv_fun_mul ((peS p).differentiable (by simp) _) (h.differentiable (by simp) _)]
 --> w : ↑Sp
 --> ⊢ (pC ((LL k) p)) w * g w + (pC p) w * l w = (pe p ↑w • fderiv ℝ f ↑w + f ↑w • fderiv ℝ (pe p) ↑w) (tv k ↑w)
 simp [a,b,peD,pCa]; /-> ⊢ pe ((LL k) p) ↑w * f ↑w + pe p ↑w * (fderiv ℝ f ↑w) (tv k ↑w) = pe p ↑w * (fderiv ℝ f ↑w) (tv k ↑w) + f ↑w * pe ((LL k) p) ↑w -/ ring
lemma skew (k p q) : ⟪io (LL k p),io q⟫= -⟪io p,io (LL k q)⟫ := weak (peS q) k _ (pC (LL k q)) (pCa q) (by simp [pCa,peD]) p
def La : Po →ₗ[ℝ] Po := -∑ k, (LL k).toLinearMap∘ₗ(LL k).toLinearMap
lemma Laa (p) : La p= -∑ k, LL k (LL k p) := by simp [La]
lemma pcomm (i j) (p : Po) : pderiv i (pderiv j p)=pderiv j (pderiv i p) := …  -- left out, as it's much like another proof
lemma Lah {p : Po} {n} (h : p.IsHomogeneous n) : io (La p)=((n:ℝ)*(n+1))•io p-io (∑ k, pderiv k (pderiv k p)) := by
 have e := h.sum_X_mul_pderiv
 --> e : ∑ i, X i * (pderiv i) p = n • p
 have a := congrArg (pderiv 0) e; have b := congrArg (pderiv 1) e; have c := congrArg (pderiv 2) e
 --> a : (pderiv 0) (∑ i, X i * (pderiv i) p) = (pderiv 0) (n • p)
 --> b : (pderiv 1) (∑ i, X i * (pderiv i) p) = (pderiv 1) (n • p)
 --> c : (pderiv 2) (∑ i, X i * (pderiv i) p) = (pderiv 2) (n • p)
 simp [Fin.sum_univ_three,pderiv_X,pcomm 1 0,pcomm 2 0,pcomm 2 1] at a b c e
 --> a : X 0 * (pderiv 0) ((pderiv 0) p) + (pderiv 0) p + X 1 * (pderiv 0) ((pderiv 1) p) + X 2 * (pderiv 0) ((pderiv 2) p) = ↑n * (pderiv 0) p
 --> b : X 0 * (pderiv 0) ((pderiv 1) p) + (X 1 * (pderiv 1) ((pderiv 1) p) + (pderiv 1) p) + X 2 * (pderiv 1) ((pderiv 2) p) = ↑n * (pderiv 1) p
 --> c : X 0 * (pderiv 0) ((pderiv 2) p) + X 1 * (pderiv 1) ((pderiv 2) p) + (X 2 * (pderiv 2) ((pderiv 2) p) + (pderiv 2) p) = ↑n * (pderiv 2) p
 --> e : X 0 * (pderiv 0) p + X 1 * (pderiv 1) p + X 2 * (pderiv 2) p = ↑n * p
 have : La p=((n:ℝ)*(n+1))•p-(X 0^2+X 1^2+X 2^2)*∑ k, pderiv k (pderiv k p) := by
  simp [Laa,LLa,Fin.sum_univ_three,pderiv_X,pcomm 1 0,pcomm 2 0,pcomm 2 1,smul_eq_C_mul]
  linear_combination X 0*a+X 1*b+X 2*c+((n:Po)+1)*e
 rw [this,map_sub,map_smul]; congr 1; rw [ioa,ioa]; congr 1; ext w; simp only [pCa]; /-> w : ↑Sp  ⊢ pe ((X 0 ^ 2 + X 1 ^ 2 + X 2 ^ 2) * ∑ k, (pderiv k) ((pderiv k) p)) ↑w = pe (∑ k, (pderiv k) ((pderiv k) p)) ↑w -/ simp [pe,sp1]
def yp : Fin 4 → Po := ![1,X 0,X 1,X 2]
def lv : Fin 4 → ℕ := ![0,1,1,1]
def lam (m : Fin 4) : ℝ := (lv m*(lv m+1):ℕ)
lemma green {g : Hs} {l : Fin 3 → Hs} (h : ∀ k p, ⟪io (LL k p),g⟫= -⟪io p,l k⟫) (p) : ∑ k, ⟪io (LL k p),l k⟫=⟪io (La p),g⟫ := by simp [Laa,sum_inner,h]
lemma Las (p q) : ⟪io (La p),io q⟫=⟪io p,io (La q)⟫ := by simp [Laa,sum_inner,inner_sum,skew]
lemma ioD : DenseRange io := by
 refine (ContinuousMap.toLp_denseRange ℝ (volume : Measure Sp) ℝ (p:=2) (by simp)).comp (f:=pC) ?_ tL.continuous
 --> ⊢ DenseRange ⇑pC
 have := ContinuousMap.subalgebra_topologicalClosure_eq_top_of_separatesPoints pC.range (by
  --> ⊢ pC.range.SeparatesPoints
  intro x y n
  --> x y : ↑Sp;  n : x ≠ y  ⊢ ∃ f ∈ (fun f => ⇑f) '' ↑pC.range, f x ≠ f y
  obtain ⟨i,hi⟩ : ∃ i, x.1 i≠y.1 i := by contrapose! n; ext i; /-> n : ∀ (i : Fin 3), (↑x).ofLp i = (↑y).ofLp i;  i : Fin 3  ⊢ (↑x).ofLp i = (↑y).ofLp i -/ exact n i
  exact ⟨_,⟨pC (X i),⟨_,rfl⟩,rfl⟩,by simpa [pCa,pe]⟩)
 --> this : pC.range.topologicalClosure = ⊤
 intro f; show f∈pC.range.topologicalClosure; rw [this]; /-> f : C(↑Sp, ℝ)  ⊢ f ∈ ⊤ -/ trivial
lemma gap0 {g : Hs} {l : Fin 3 → Hs} (h : ∀ k p, ⟪io (LL k p),g⟫= -⟪io p,l k⟫) (o : ∀ m, ⟪io (yp m),g⟫=0) : 6*⟪g,g⟫≤ ∑ k, ⟪l k,l k⟫ := by
 let E (n : ℕ) : Submodule ℝ Po := {
  carrier := {p | io (La p)=((n:ℝ)*(n+1))•io p ∧ (n<2 → ⟪io p,g⟫=0)}
  zero_mem' := by simp
  add_mem' := fun a b => ⟨by simp [a.1,b.1],fun k => by simp [inner_add_left,a.2 k,b.2 k]⟩
  smul_mem' := fun c p a => ⟨by simp only [map_smul,a.1]; exact smul_comm _ _ _,fun k => by simp [inner_smul_left,a.2 k]⟩ }
 have A (n) : ∀ p : Po, p.IsHomogeneous n → p∈⨆ k, ⨆ _ : k≤ n, E k := by
  induction n using Nat.strong_induction_on with | _ n ih => ?_
  --> ih : ∀ m < n, ∀ (p : Po), IsHomogeneous p m → p ∈ ⨆ k, ⨆ (_ : k ≤ m), E k
  intro p hp
  --> p : Po;  hp : IsHomogeneous p n
  have M {k} (h : k≤ n) {q} (a : q∈E k) : q∈⨆ k, ⨆ _ : k≤ n, E k := Submodule.mem_iSup_of_mem k (Submodule.mem_iSup_of_mem h a)
  --> M : ∀ {k : ℕ}, k ≤ n → ∀ {q : Po}, q ∈ E k → q ∈ ⨆ k, ⨆ (_ : k ≤ n), E k
  by_cases s : n<2
  --> s : n < 2
  · have z {p : Po} (h : p.IsHomogeneous 0) : ∃ c : ℝ, p=c•1 := ⟨_,(totalDegree_eq_zero_iff_eq_C.1 (Nat.le_zero.1 h.totalDegree_le)).trans C_eq_smul_one⟩
    apply M le_rfl; interval_cases n
    --> ih : ∀ m < 0, ∀ (p : Po), IsHomogeneous p m → p ∈ ⨆ k, ⨆ (_ : k ≤ m), E k;  hp : IsHomogeneous p 0
    --> M : ∀ {k : ℕ}, k ≤ 0 → ∀ {q : Po}, q ∈ E k → q ∈ ⨆ k, ⨆ (_ : k ≤ 0), E k;  s : 0 < 2  ⊢ p ∈ E 0
    · obtain ⟨c,rfl⟩ := z hp; /-> c : ℝ;  hp : IsHomogeneous (c • 1) 0  ⊢ c • 1 ∈ E 0 -/ exact (E 0).smul_mem c ⟨by simp [Laa],fun _ => o 0⟩
    --> ih : ∀ m < 1, ∀ (p : Po), IsHomogeneous p m → p ∈ ⨆ k, ⨆ (_ : k ≤ m), E k;  hp : IsHomogeneous p 1
    --> M : ∀ {k : ℕ}, k ≤ 1 → ∀ {q : Po}, q ∈ E k → q ∈ ⨆ k, ⨆ (_ : k ≤ 1), E k;  s : 1 < 2  ⊢ p ∈ E 1
    · have e := hp.sum_X_mul_pderiv; rw [one_smul] at e; rw [← e]; refine sum_mem fun i _ => ?_
      --> e : ∑ i, X i * (pderiv i) p = p;  i : Fin 3;  x✝ : i ∈ univ  ⊢ X i * (pderiv i) p ∈ E 1
      obtain ⟨c,e⟩ := z (hp.pderiv (i:=i)); rw [e,mul_smul_comm,mul_one]
      --> c : ℝ;  e : (pderiv i) p = c • 1  ⊢ c • X i ∈ E 1
      refine (E 1).smul_mem c ⟨?_,fun _ => by fin_cases i; /-> x✝ : (fun i => i) ⟨0, ⋯⟩ ∈ univ;  e : (pderiv ((fun i => i) ⟨0, ⋯⟩)) p = c • 1  ⊢ ⟪io (X ((fun i => i) ⟨0, ⋯⟩)), g⟫ = 0 -/ exacts [o 1,o 2,o 3]⟩
      --> ⊢ io (La (X i)) = (↑1 * (↑1 + 1)) • io (X i)
      rw [Lah (isHomogeneous_X ℝ i)]; /-> ⊢ (↑1 * (↑1 + 1)) • io (X i) - io (∑ k, (pderiv k) ((pderiv k) (X i))) = (↑1 * (↑1 + 1)) • io (X i) -/ fin_cases i <;> simp [Fin.sum_univ_three,pderiv_X]
  --> s : ¬n < 2
  have B : ∀ q∈⨆ k, ⨆ _ : k≤ n-1-1, E k, ∃ v∈⨆ k, ⨆ _ : k≤ n, E k, io (La v)=((n:ℝ)*(n+1))•io v-io q := by
   intro q hq; rw [iSup_subtype'] at hq
   --> q : Po;  hq : q ∈ ⨆ x, E ↑x
   induction hq using Submodule.iSup_induction' with
   --> ⊢ ∃ v ∈ ⨆ k, ⨆ (_ : k ≤ n), E k, io (La v) = (↑n * (↑n + 1)) • io v - io 0
   | zero => exact ⟨0,zero_mem _,by simp⟩
   --> x y : Po;  hx✝ : x ∈ ⨆ i, E ↑i;  hy✝ : y ∈ ⨆ i, E ↑i
   --> a : ∃ v ∈ ⨆ k, ⨆ (_ : k ≤ n), E k, io (La v) = (↑n * (↑n + 1)) • io v - io x
   --> b : ∃ v ∈ ⨆ k, ⨆ (_ : k ≤ n), E k, io (La v) = (↑n * (↑n + 1)) • io v - io y
   --> ⊢ ∃ v ∈ ⨆ k, ⨆ (_ : k ≤ n), E k, io (La v) = (↑n * (↑n + 1)) • io v - io (x + y)
   | add x y _ _ a b => obtain ⟨u,a,c⟩ := a; obtain ⟨v,b,d⟩ := b; /-> u : Po;  a : u ∈ ⨆ k, ⨆ (_ : k ≤ n), E k;  c : io (La u) = (↑n * (↑n + 1)) • io u - io x;  v : Po;  b : v ∈ ⨆ k, ⨆ (_ : k ≤ n), E k;  d : io (La v) = (↑n * (↑n + 1)) • io v - io y -/ exact ⟨u+v,add_mem a b,by simp only [map_add,c,d]; /-> ⊢ (↑n * (↑n + 1)) • io u - io x + ((↑n * (↑n + 1)) • io v - io y) = (↑n * (↑n + 1)) • (io u + io v) - (io x + io y) -/ module⟩
   | mem k q a =>
    --> k : { k // k ≤ n - 1 - 1 };  a : q ∈ E ↑k
    have kn : k.1< n := by have := k.2; /-> this : ↑k ≤ n - 1 - 1 -/ omega
    have : 0<(n:ℝ)*(n+1)-k.1*(k.1+1) := sub_pos.2 (by gcongr)
    refine ⟨((n:ℝ)*(n+1)-k.1*(k.1+1))⁻¹•q,Submodule.smul_mem _ _ (M kn.le a),?_⟩
    --> ⊢ io (La ((↑n * (↑n + 1) - ↑↑k * (↑↑k + 1))⁻¹ • q)) = (↑n * (↑n + 1)) • io ((↑n * (↑n + 1) - ↑↑k * (↑↑k + 1))⁻¹ • q) - io q
    have i := mul_inv_cancel₀ this.ne'
    --> i : (↑n * (↑n + 1) - ↑↑k * (↑↑k + 1)) * (↑n * (↑n + 1) - ↑↑k * (↑↑k + 1))⁻¹ = 1
    simp only [map_smul,a.1]; match_scalars; /-> ⊢ (↑n * (↑n + 1) - ↑↑k * (↑↑k + 1))⁻¹ * (↑↑k * (↑↑k + 1) * 1) = ↑n * (↑n + 1) * ((↑n * (↑n + 1) - ↑↑k * (↑↑k + 1))⁻¹ * 1) - 1 -/ linarith
  --> B : ∀ q ∈ ⨆ k, ⨆ (_ : k ≤ n - 1 - 1), E k, ∃ v ∈ ⨆ k, ⨆ (_ : k ≤ n), E k, io (La v) = (↑n * (↑n + 1)) • io v - io q
  obtain ⟨v,a,b⟩ := B (∑ k, pderiv k (pderiv k p)) (sum_mem fun k _ => ih _ (by omega) _ hp.pderiv.pderiv)
  --> v : Po;  a : v ∈ ⨆ k, ⨆ (_ : k ≤ n), E k
  --> b : io (La v) = (↑n * (↑n + 1)) • io v - io (∑ k, (pderiv k) ((pderiv k) p))
  rw [← sub_add_cancel p v]; /-> ⊢ p - v + v ∈ ⨆ k, ⨆ (_ : k ≤ n), E k -/ exact add_mem (M le_rfl ⟨by simp only [map_sub,b,Lah hp]; module,fun h => (s h).elim⟩) a
 --> A : ∀ (n : ℕ) (p : Po), IsHomogeneous p n → p ∈ ⨆ k, ⨆ (_ : k ≤ n), E k
 have B (p) : 12*⟪io p,g⟫-6*⟪io p,io p⟫≤ ∑ k, ⟪l k,l k⟫ := by
  have : p∈⨆ k, E k := by
   rw [← sum_homogeneousComponent p]; /-> ⊢ ∑ i ∈ range (totalDegree p + 1), (homogeneousComponent i) p ∈ ⨆ k, E k -/ exact sum_mem fun n _ => (iSup₂_le_iSup _ E) (A n _ (homogeneousComponent_isHomogeneous n p))
  obtain ⟨f,hf,e⟩ := (Submodule.mem_iSup_iff_exists_finsupp E p).1 this
  --> f : ℕ →₀ Po;  hf : ∀ (i : ℕ), f i ∈ E i;  e : (f.sum fun _i xi => xi) = p
  have O (n m) (c : m≠n) : ⟪io (f m),io (f n)⟫=0 := by
   have := Las (f m) (f n); rw [(hf m).1,(hf n).1,real_inner_smul_left,real_inner_smul_right] at this
   --> this : ↑m * (↑m + 1) * ⟪io (f m), io (f n)⟫ = ↑n * (↑n + 1) * ⟪io (f m), io (f n)⟫
   refine (mul_eq_mul_right_iff.1 this).resolve_left ?_
   --> ⊢ ¬↑m * (↑m + 1) = ↑n * (↑n + 1)
   rcases c.lt_or_gt with c|c; /-> c : m < n -/ exacts [ne_of_lt (by gcongr),ne_of_gt (by gcongr)]
  let a (n : ℕ) : ℝ := if n<2 then 0 else 6/(n*(n+1))
  obtain ⟨q,hq⟩ : ∃ q, q=∑ n∈f.support, a n•f n := ⟨_,rfl⟩
  have : 2*⟪io (La q),g⟫-⟪io (La q),io q⟫≤ ∑ k, ⟪l k,l k⟫ := by
   rw [← green h,← green (fun k p => skew k p q),mul_sum,← sum_sub_distrib]; refine sum_le_sum fun k _ => ?_
   --> k : Fin 3;  x✝ : k ∈ univ  ⊢ 2 * ⟪io ((LL k) q), l k⟫ - ⟪io ((LL k) q), io ((LL k) q)⟫ ≤ ⟪l k, l k⟫
   have := real_inner_self_nonneg (x:=io (LL k q)-l k); rw [real_inner_sub_sub_self] at this; /-> this : 0 ≤ ⟪io ((LL k) q), io ((LL k) q)⟫ - 2 * ⟪io ((LL k) q), l k⟫ + ⟪l k, l k⟫ -/ linarith
  refine le_trans ?_ this
  --> ⊢ 12 * ⟪io p, g⟫ - 6 * ⟪io p, io p⟫ ≤ 2 * ⟪io (La q), g⟫ - ⟪io (La q), io q⟫
  rw [← e,hq]; simp only [Finsupp.sum,map_sum,map_smul,(hf _).1,inner_sum]
  --> ⊢ 12 * ⟪∑ x ∈ f.support, io (f x), g⟫ - 6 * ∑ i ∈ f.support, ⟪∑ x ∈ f.support, io (f x), io (f i)⟫ ≤ 2 * ⟪∑ x ∈ f.support, a x • (↑x * (↑x + 1)) • io (f x), g⟫ - ∑ i ∈ f.support, ⟪∑ x ∈ f.support, a x • (↑x * (↑x + 1)) • io (f x), a i • io (f i)⟫
  simp only [sum_inner,real_inner_smul_left,real_inner_smul_right]
  --> ⊢ 12 * ∑ i ∈ f.support, ⟪io (f i), g⟫ - 6 * ∑ x ∈ f.support, ∑ i ∈ f.support, ⟪io (f i), io (f x)⟫ ≤ 2 * ∑ x ∈ f.support, a x * (↑x * (↑x + 1) * ⟪io (f x), g⟫) - ∑ x ∈ f.support, ∑ x_1 ∈ f.support, a x * (a x_1 * (↑x_1 * (↑x_1 + 1) * ⟪io (f x_1), io (f x)⟫))
  rw [mul_sum,mul_sum,mul_sum,← sum_sub_distrib,← sum_sub_distrib]; refine sum_le_sum fun n hn => ?_
  --> n : ℕ;  hn : n ∈ f.support
  --> ⊢ 12 * ⟪io (f n), g⟫ - 6 * ∑ i ∈ f.support, ⟪io (f i), io (f n)⟫ ≤ 2 * (a n * (↑n * (↑n + 1) * ⟪io (f n), g⟫)) - ∑ x ∈ f.support, a n * (a x * (↑x * (↑x + 1) * ⟪io (f x), io (f n)⟫))
  rw [sum_eq_single_of_mem n hn (fun m _ c => O n m c),sum_eq_single_of_mem n hn (fun m _ c => by simp [O n m c])]
  --> ⊢ 12 * ⟪io (f n), g⟫ - 6 * ⟪io (f n), io (f n)⟫ ≤ … - a n * (a n * (↑n * (↑n + 1) * ⟪io (f n), io (f n)⟫))
  have P := real_inner_self_nonneg (x:=io (f n))
  --> P : 0 ≤ ⟪io (f n), io (f n)⟫
  by_cases s : n<2
  --> s : n < 2
  · simp only [a,if_pos s,(hf n).2 s]; /-> ⊢ 12 * 0 - 6 * ⟪io (f n), io (f n)⟫ ≤ 2 * (0 * (↑n * (↑n + 1) * 0)) - 0 * (0 * …) -/ linarith only [P]
  --> s : ¬n < 2
  have : (2:ℝ)≤ n := by exact_mod_cast not_lt.1 s
  have u : a n*(n*(n+1))=6 := by simp only [a,if_neg s]; /-> ⊢ 6 / (↑n * (↑n + 1)) * (↑n * (↑n + 1)) = 6 -/ field_simp
  have v : a n≤ 1 := by simp only [a,if_neg s]; rw [div_le_one (by positivity)]; /-> ⊢ 6 ≤ ↑n * (↑n + 1) -/ nlinarith
  have u' (x) : a n*(n*(n+1)*x)=6*x := by rw [← mul_assoc,u]
  simp only [u']; /-> ⊢ 12 * ⟪io (f n), g⟫ - 6 * ⟪io (f n), io (f n)⟫ ≤ 2 * (6 * ⟪io (f n), g⟫) - a n * (6 * ⟪io (f n), io (f n)⟫) -/ nlinarith
 have := ioD.induction_on (p:=fun v => 12*⟪v,g⟫-6*⟪v,v⟫≤ ∑ k, ⟪l k,l k⟫) g (isClosed_le (by fun_prop) continuous_const) B
 --> this : 12 * ⟪g, g⟫ - 6 * ⟪g, g⟫ ≤ ∑ k, ⟪l k, l k⟫
 linarith
def Yp (m) := ‖io (yp m)‖⁻¹•yp m
lemma yn (m) : io (yp m)≠0 := by
 intro h
 --> h : io (yp m) = 0  ⊢ False
 have : pC (yp m)=0 := ContinuousMap.toLp_injective (p:=2) (𝕜:=ℝ) volume (h.trans (map_zero tL).symm)
 have e (i) := (pCa (yp m) ⟨ee i,by simp⟩).symm.trans (DFunLike.congr_fun this _)
 --> e : ∀ (i : Fin 3), pe (yp m) ↑⟨ee i, ⋯⟩ = 0 ⟨ee i, ⋯⟩
 have a := e 0; have b := e 1; have c := e 2
 --> a : pe (yp m) ↑⟨ee 0, ⋯⟩ = 0 ⟨ee 0, ⋯⟩;  b : pe (yp m) ↑⟨ee 1, ⋯⟩ = 0 ⟨ee 1, ⋯⟩
 --> c : pe (yp m) ↑⟨ee 2, ⋯⟩ = 0 ⟨ee 2, ⋯⟩
 fin_cases m <;> simp [pe,yp] at a b c
lemma Yo : Orthonormal ℝ fun m => io (Yp m) := by
 refine ⟨fun m => by simp [Yp,norm_smul,yn],fun m n h => ?_⟩
 --> m n : Fin 4;  h : m ≠ n  ⊢ (fun i j => ⟪(fun m => io (Yp m)) i, (fun m => io (Yp m)) j⟫ = 0) m n
 have z (p q k r) (e : p*q=LL k r) : ⟪io p,io q⟫=0 := by
  rw [ioa,ioa,tLi,← spL (peS r) k]; simp only [peD,← e,pCa]; /-> ⊢ ∫ (w : ↑Sp), pe p ↑w * pe q ↑w = ∫ (w : ↑Sp), pe (p * q) ↑w -/ simp [pe]
 have a (k) := z 1 (X k) k (X (k+1)) (by fin_cases k <;> simp [LLa,pderiv_X])
 --> a : ∀ (k : Fin 3), ⟪io 1, io (X k)⟫ = 0
 have b (k) : ⟪io (X k),io (X (k+1))⟫=0 := by
  have := z (X k+X k) (X (k+1)) k (X (k+1)*X (k+1)) (by fin_cases k <;> simp [LLa,pderiv_X] <;> ring)
  --> this : ⟪io (X k + X k), io (X (k + 1))⟫ = 0
  rw [map_add,inner_add_left] at this; /-> this : ⟪io (X k), io (X (k + 1))⟫ + ⟪io (X k), io (X (k + 1))⟫ = 0 -/ linarith
 have : ⟪io (yp m),io (yp n)⟫=0 := by
  have b0 := b 0; have b1 := b 1; have b2 := b 2; simp only [Fin.reduceAdd] at b0 b1 b2
  --> b0 : ⟪io (X 0), io (X 1)⟫ = 0;  b1 : ⟪io (X 1), io (X 2)⟫ = 0;  b2 : ⟪io (X 2), io (X 0)⟫ = 0
  fin_cases m <;> fin_cases n <;> simp [yp,a,b0,b1,b2] at h ⊢ <;> rw [real_inner_comm] <;> simp [a,b0,b1,b2]
 simp [Yp,inner_smul_left,inner_smul_right,this]
lemma pyth (g : Hs) : ⟪g-∑ m, ⟪io (Yp m),g⟫•io (Yp m),g-∑ m, ⟪io (Yp m),g⟫•io (Yp m)⟫=⟪g,g⟫-∑ m, ⟪io (Yp m),g⟫^2 := by
 rw [real_inner_sub_sub_self,Yo.inner_sum]; simp only [inner_sum,real_inner_smul_right,real_inner_comm g,conj_trivial,sq]; /-> ⊢ ⟪g, g⟫ - 2 * ∑ x, ⟪g, io (Yp x)⟫ * ⟪g, io (Yp x)⟫ + ∑ x, ⟪g, io (Yp x)⟫ * ⟪g, io (Yp x)⟫ = ⟪g, g⟫ - ∑ x, ⟪g, io (Yp x)⟫ * ⟪g, io (Yp x)⟫ -/ ring
lemma gap1 {g : Hs} {l : Fin 3 → Hs} (h : ∀ k p, ⟪io (LL k p),g⟫= -⟪io p,l k⟫) : 6*(⟪g,g⟫-∑ m, ⟪io (Yp m),g⟫^2)+∑ m, lam m*⟪io (Yp m),g⟫^2≤ ∑ k, ⟪l k,l k⟫ := by
 obtain ⟨q,e⟩ : ∃ q, q=∑ m, ⟪io (Yp m),g⟫•Yp m := ⟨_,rfl⟩
 have i : io q=∑ m, ⟪io (Yp m),g⟫•io (Yp m) := by simp [e]
 have j (m) : ⟪io (Yp m),io q⟫=⟪io (Yp m),g⟫ := by rw [i,Yo.inner_right_fintype]
 have y (m) : La (Yp m)=lam m•Yp m := by
  rw [Yp,map_smul,smul_comm]; congr 1
  --> ⊢ La (yp m) = lam m • yp m
  fin_cases m <;> simp [yp,lam,lv,Laa,LLa,Fin.sum_univ_three,pderiv_X,two_smul]
 have z (v) : ⟪io (La q),v⟫=∑ m, lam m*(⟪io (Yp m),g⟫*⟪io (Yp m),v⟫) := by
  simp only [e,map_sum,map_smul,y,sum_inner,real_inner_smul_left]; /-> ⊢ ∑ x, ⟪io (Yp x), g⟫ * (lam x * ⟪io (Yp x), v⟫) = ∑ m, lam m * (⟪io (Yp m), g⟫ * ⟪io (Yp m), v⟫) -/ exact sum_congr rfl fun _ _ => by ring
 have := gap0 (g:=g-io q) (l:=fun k => l k-io (LL k q)) (fun k p => by rw [inner_sub_right,inner_sub_right,h,skew]; ring) (fun m => by
  --> m : Fin 4  ⊢ ⟪io (yp m), g - io q⟫ = 0
  have := j m; simp [Yp,inner_smul_left,yn] at this; /-> this : ⟪io (yp m), io q⟫ = ⟪io (yp m), g⟫ -/ rw [inner_sub_right,this,sub_self])
 --> this : 6 * ⟪g - io q, g - io q⟫ ≤ ∑ k, ⟪l k - io ((LL k) q), l k - io ((LL k) q)⟫
 have p := pyth g; rw [← i] at p; rw [p] at this
 --> this : 6 * (⟪g, g⟫ - ∑ m, ⟪io (Yp m), g⟫ ^ 2) ≤ ∑ k, ⟪l k - io ((LL k) q), l k - io ((LL k) q)⟫
 --> p : ⟪g - io q, g - io q⟫ = ⟪g, g⟫ - ∑ m, ⟪io (Yp m), g⟫ ^ 2
 simp only [real_inner_sub_sub_self,sum_add_distrib,sum_sub_distrib,← mul_sum,real_inner_comm (io _) (l _)] at this
 --> this : … ≤ ∑ x, ⟪l x, l x⟫ - 2 * ∑ i, ⟪io ((LL i) q), l i⟫ + ∑ x, ⟪io ((LL x) q), io ((LL x) q)⟫
 rw [green h,green (fun k p => skew k p q),z,z] at this; simp only [j,← sq] at this; /-> this : … ≤ ∑ x, ⟪l x, l x⟫ - 2 * ∑ x, lam x * ⟪io (Yp x), g⟫ ^ 2 + ∑ x, lam x * ⟪io (Yp x), g⟫ ^ 2 -/ linarith
def YY (m : Fin 4) : C(Sp,ℝ) := pC (Yp m)
def cf (m : Fin 4) (g : Sp → ℝ) := ∫ w, YY m w*g w
lemma YY1 (m) : ∫ w, YY m w*YY m w=1 := by rw [← tLi,real_inner_self_eq_norm_sq]; /-> ⊢ ‖tL (YY m)‖ ^ 2 = 1 -/ exact (congrArg (·^2) (Yo.1 m)).trans (one_pow 2)
lemma pyth2 {g : Sp → ℝ} (c : Continuous g) : ∫ w, (g w-∑ m, cf m g*YY m w)^2=(∫ w, g w^2)-∑ m, cf m g^2 := by
 have := pyth (tL ⟨g,c⟩)
 --> this : ⟪tL { toFun := g, continuous_toFun := c } - ∑ m, ⟪io (Yp m), tL { toFun := g, continuous_toFun := c }⟫ • io (Yp m), tL { toFun := g, continuous_toFun := c } - ∑ m, ⟪io (Yp m), tL { toFun := g, continuous_toFun := c }⟫ • io (Yp m)⟫ = ⟪tL { toFun := g, continuous_toFun := c }, tL { toFun := g, continuous_toFun := c }⟫ - ∑ m, ⟪io (Yp m), tL { toFun := g, continuous_toFun := c }⟫ ^ 2
 simp only [ioa,← tL.map_smul,← map_sum tL,← tL.map_sub,tLi] at this
 --> this : ∫ (w : ↑Sp), (… - ∑ x, (∫ (w : ↑Sp), (pC (Yp x)) w * … w) • pC (Yp x)) w * (… - ∑ x, (∫ (w : ↑Sp), (pC (Yp x)) w * … w) • pC (Yp x)) w = (∫ (w : ↑Sp), … w * … w) - ∑ x, (∫ (w : ↑Sp), (pC (Yp x)) w * … w) ^ 2
 simpa [sq,cf,YY] using this
lemma gap2 {f : Space → ℝ} (h : ContDiff ℝ (⊤:ℕ∞) f) : 6*((∫ w : Sp, f w^2)-∑ m, cf m (f ·)^2)+∑ m, lam m*cf m (f ·)^2≤ ∑ k, ∫ w : Sp, fderiv ℝ f w (tv k w)^2 := by
 have c := h.continuous; have c' := h.continuous_fderiv (by simp)
 --> c : Continuous f;  c' : Continuous (fderiv ℝ f)
 have := gap1 fun k => weak h k ⟨fun w => f w,by fun_prop⟩ ⟨fun w => fderiv ℝ f w (tv k w),by unfold tv; fun_prop⟩ (fun _ => rfl) (fun _ => rfl)
 simp only [ioa,tLi] at this
 simpa [sq,cf,YY] using this
end
section
open Function
def Bd {α} [MeasurableSpace α] (f : α → ℝ) := Measurable f ∧ ∃ C, ∀ x, ‖f x‖≤ C
lemma Bd.mul {α} [MeasurableSpace α] {f g : α → ℝ} (a : Bd f) (b : Bd g) : Bd fun x => f x*g x := by
 obtain ⟨m,C,a⟩ := a; obtain ⟨n,D,b⟩ := b; exact ⟨m.mul n,C*D,fun x => norm_mul_le_of_le (a x) (b x)⟩
lemma Bd.comp {α β} [MeasurableSpace α] [MeasurableSpace β] {f : α → ℝ} (a : Bd f) (g : β → α) (m : Measurable g) : Bd fun x => f (g x) := ⟨a.1.comp m,a.2.imp fun _ h _ => h _⟩
lemma Bd.int {α} [MeasureSpace α] {f g : α → ℝ} (a : Bd f) (b : Integrable g) : Integrable fun x => f x*g x := b.bdd_mul a.1.aestronglyMeasurable (.of_forall a.2.choose_spec)
variable {N : ℕ} {ψ : (Fin N → Space) → ℝ}
lemma sliceI (i : Fin N) {F : (Fin N → Space) → ℝ} (h : Integrable F) (k : ∀ x, 0≤ ∫ y, F (update x i y)) : 0≤ ∫ x, F x := by
 cases N with | zero => exact i.elim0 | succ n => ?_
 have m := (volume_preserving_piFinSuccAbove (fun _ : Fin (n+1) => Space) i).symm
 have a := (HI.of h).mp m
 rw [← a.2]; erw [integral_prod_symm _ a.1]; refine integral_nonneg fun x => ?_
 have := k (i.insertNth 0 x); simp only [Fin.update_insertNth] at this; exact this
lemma sliceC (k : HasCompactSupport ψ) (x i) : HasCompactSupport fun y => ψ (update x i y) := k.comp_isClosedEmbedding (isClosedEmbedding_update x i)
lemma sqI {α} [TopologicalSpace α] [MeasureSpace α] [OpensMeasurableSpace α] [IsFiniteMeasureOnCompacts (volume : Measure α)] {f : α → ℝ} (c : Continuous f) (k : HasCompactSupport f) : Integrable fun x => f x^2 := by
 simp only [sq]; exact (c.mul c).integrable_of_hasCompactSupport k.mul_left
def PP (f : Space → ℝ) (ψ : (Fin N → Space) → ℝ) (i) (x : Fin N → Space) := f (x i)*∫ y, f y*ψ (update x i y)
lemma PPu (f i x y) : PP f ψ i (update x i y)=f y*∫ y, f y*ψ (update x i y) := by simp [PP]
lemma PPs (c : Continuous ψ) (k : HasCompactSupport ψ) {f} (h : Integrable f) (i x) : HI (fun y => PP f ψ i (update x i y)*ψ (update x i y)) ((∫ y, f y*ψ (update x i y))^2) := by
 have b : Bd ψ := ⟨c.measurable,c.bounded_above_of_compact_support k⟩
 have := (b.comp (update x i) (measurable_update x)).int h; simp only [mul_comm (ψ _)] at this
 --> this : Integrable (fun x_1 => f x_1 * ψ (update x i x_1)) volume
 exact ((HI.of this).mul _).cg (fun y => by rw [PPu]; ring) (sq _).symm
lemma pauli (c : Continuous ψ) (k : HasCompactSupport ψ) {u} (pa : Pauli u ψ) (no : ∫ x, ψ x^2=1) {f : Space → ℝ} (b : Bd f) (fi : Integrable f) {L : ℝ} (L0 : 0≤ L) (z : ∀ x, L<‖x‖ → f x=0) {n} (hn : ∫ x, f x*f x≤ n) :
 (∀ i, Integrable fun x => PP f ψ i x*ψ x) ∧ ∑ i, ∫ x, PP f ψ i x*ψ x≤ 2*n := by
 obtain ⟨C,hC⟩ := c.bounded_above_of_compact_support k
 --> C : ℝ;  hC : ∀ (x : Fin N → Space), ‖ψ x‖ ≤ C
 have B (i) : Bd (PP f ψ i) := by
  refine (b.comp _ (measurable_pi_apply i)).mul ⟨?_,∫ y, ‖f y‖*C,fun x => norm_integral_le_of_norm_le (fi.norm.mul_const C) (.of_forall fun y => by rw [norm_mul]; /-> x : Fin N → Space;  y : Space  ⊢ ‖f y‖ * ‖ψ (update x i y)‖ ≤ ‖f y‖ * C -/ grw [hC])⟩
  --> ⊢ Measurable fun x => ∫ (y : Space), f y * ψ (update x i y)
  exact (StronglyMeasurable.integral_prod_right' (f:=fun p : (Fin N → Space)×Space => f p.2*ψ (update p.1 i p.2)) ((b.1.comp measurable_snd).mul (c.measurable.comp measurable_update')).stronglyMeasurable).measurable
 have I (i) : Integrable (PP f ψ i) := by
  obtain ⟨R,R0,hR⟩ := k.exists_pos_le_norm
  --> R : ℝ;  R0 : 0 < R;  hR : ∀ (x : Fin N → Space), R ≤ ‖x‖ → ψ x = 0
  refine (Measure.integrableOn_of_bounded (s:=Metric.closedBall 0 (R+L)) measure_closedBall_lt_top.ne (B i).1.aestronglyMeasurable (.of_forall (B i).2.choose_spec)).integrable_of_forall_notMem_eq_zero fun x h => ?_
  --> x : Fin N → Space;  h : x ∉ Metric.closedBall 0 (R + L)  ⊢ PP f ψ i x = 0
  rw [mem_closedBall_zero_iff,pi_norm_le_iff_of_nonneg (by positivity)] at h; push Not at h; obtain ⟨j,h⟩ := h
  --> j : Fin N;  h : R + L < ‖x j‖
  by_cases e : j=i
  --> e : j = i
  · subst e; /-> ⊢ PP f ψ j x = 0 -/ simp [PP,z (x j) (by linarith)]
  --> e : ¬j = i
  · have q (y) : ψ (update x i y)=0 := hR _ (by have := norm_le_pi_norm (update x i y) j; rw [update_of_ne e] at this; /-> y : Space;  this : ‖x j‖ ≤ ‖update x i y‖  ⊢ R ≤ ‖update x i y‖ -/ linarith)
    simp [PP,q]
 have A (i) := (B i).int (c.integrable_of_hasCompactSupport k)
 --> A : ∀ (i : Fin N), Integrable (fun x => PP f ψ i x * ψ x) volume
 have Q (i j) := (B i).int (I j)
 --> Q : ∀ (i j : Fin N), Integrable (fun x => PP f ψ i x * PP f ψ j x) volume
 refine ⟨A,?_⟩
 --> ⊢ ∑ i, ∫ (x : Fin N → Space), PP f ψ i x * ψ x ≤ 2 * n
 have S (s : Finset (Fin N)) (hs : ∀ i∈s, ∀ j∈s, (i.1< u ↔ j.1< u)) : ∑ i∈s, ∫ x, PP f ψ i x*ψ x≤ n := by
  refine le_of_forall_gt_imp_ge_of_dense fun m hm => ?_
  --> m : ℝ;  hm : n < m  ⊢ ∑ i ∈ s, ∫ (x : Fin N → Space), PP f ψ i x * ψ x ≤ m
  have m0 : 0< m := ((integral_nonneg fun x => mul_self_nonneg (f x)).trans hn).trans_lt hm
  have D (i) : ∫ x, PP f ψ i x*PP f ψ i x≤ m*∫ x, PP f ψ i x*ψ x := by
   have h := ((HI.of (A i)).mul m).sub (.of (Q i i))
   --> h : HI (fun x => m * (PP f ψ i x * ψ x) - PP f ψ i x * PP f ψ i x) ((m * ∫ (x : Fin N → Space), PP f ψ i x * ψ x) - ∫ (x : Fin N → Space), PP f ψ i x * PP f ψ i x)
   rw [← sub_nonneg,← h.2]; refine sliceI i h.1 fun x => ?_
   --> x : Fin N → Space
   --> ⊢ 0 ≤ ∫ (y : Space), m * (PP f ψ i (update x i y) * ψ (update x i y)) - PP f ψ i (update x i y) * PP f ψ i (update x i y)
   have t : HI (fun y => PP f ψ i (update x i y)*PP f ψ i (update x i y)) _ := ((HI.of (b.int fi)).mul ((∫ y, f y*ψ (update x i y))^2)).cg (fun y => by rw [PPu]; ring) rfl
   --> t : HI (fun y => PP f ψ i (update x i y) * PP f ψ i (update x i y)) ((∫ (y : Space), f y * ψ (update x i y)) ^ 2 * ∫ (x : Space), f x * f x)
   rw [(((PPs c k fi i x).mul m).sub t).2]; /-> ⊢ 0 ≤ m * (∫ (y : Space), f y * ψ (update x i y)) ^ 2 - (∫ (y : Space), f y * ψ (update x i y)) ^ 2 * ∫ (x : Space), f x * f x -/ nlinarith [sq_nonneg (∫ y, f y*ψ (update x i y))]
  have O (i j : Fin N) (e : i≠j) (h : i.1< u ↔ j.1< u) : ∫ x, PP f ψ i x*PP f ψ j x≤ 0 := by
   rw [← neg_nonneg,← integral_neg]; refine sliceI i (Q i j).neg fun x => ?_
   --> x : Fin N → Space  ⊢ 0 ≤ ∫ (y : Space), -(PP f ψ i (update x i y) * PP f ψ j (update x i y))
   let G y w := f y*f w*ψ (update (update x i y) j w)
   have a (y w) : G y w= -G w y := by
    have : update (update x i y) j w=update (update x i w) j y∘Equiv.swap i j := by funext l; simp only [comp]; clear * - e; /-> l : Fin N  ⊢ update (update x i y) j w l = update (update x i w) j y ((Equiv.swap i j) l) -/ grind
    simp only [G]; rw [this,pa i j e h]; /-> ⊢ f y * f w * -ψ (update (update x i w) j y) = -(f w * f y * ψ (update (update x i w) j y)) -/ ring
   have t := integral_integral_swap (f:=G) ((fi.mul_prod fi).mul_bdd (c.comp (by fun_prop)).aestronglyMeasurable (.of_forall fun p => hC (update (update x i p.1) j p.2)))
   --> t : ∫ (x : Space), ∫ (y : Space), G x y ∂volume ∂volume = ∫ (y : Space), ∫ (x : Space), G x y ∂volume ∂volume
   conv_rhs at t => enter [2,y,2,w]; rw [a]
   --> t : ∫ (x : Space), ∫ (y : Space), G x y ∂volume ∂volume = ∫ (y : Space), ∫ (w : Space), -G y w ∂volume ∂volume
   simp only [integral_neg] at t
   --> t : ∫ (x : Space), ∫ (y : Space), G x y ∂volume ∂volume = -∫ (x : Space), ∫ (y : Space), G x y ∂volume ∂volume
   have v (y) : PP f ψ i (update x i y)*PP f ψ j (update x i y)=(f (x j)*∫ y, f y*ψ (update x i y))*∫ w, G y w := by
    rw [PPu]; simp only [PP,update_of_ne e.symm,G,mul_assoc,integral_const_mul]; /-> ⊢ f y * ((∫ (y : Space), f y * ψ (update x i y)) * (f (x j) * ∫ (y_1 : Space), f y_1 * ψ (update (update x i y) j y_1))) = f (x j) * ((∫ (y : Space), f y * ψ (update x i y)) * (f y * ∫ (a : Space), f a * ψ (update (update x i y) j a))) -/ ring
   simp only [v,integral_neg,integral_const_mul,show ∫ y, ∫ w, G y w=0 by linarith]; /-> ⊢ 0 ≤ -((f (x j) * ∫ (y : Space), f y * ψ (update x i y)) * 0) -/ simp
  have h := ((HI.sum s fun i _ => .of (A i)).mul (2*m)).le (((HI.of (sqI c k)).mul (m^2)).add (HI.sum s fun i _ => HI.sum s fun j _ => .of (Q i j))) (fun x => by
   --> x : Fin N → Space
   --> ⊢ 2 * m * ∑ i ∈ s, PP f ψ i x * ψ x ≤ m ^ 2 * ψ x ^ 2 + ∑ i ∈ s, ∑ i_1 ∈ s, PP f ψ i x * PP f ψ i_1 x
   rw [← sum_mul_sum,← sum_mul]; /-> ⊢ 2 * m * ((∑ i ∈ s, PP f ψ i x) * ψ x) ≤ m ^ 2 * ψ x ^ 2 + (∑ i ∈ s, PP f ψ i x) * ∑ j ∈ s, PP f ψ j x -/ nlinarith only [sq_nonneg (m*ψ x-∑ i∈s, PP f ψ i x)])
  --> h : 2 * m * ∑ i ∈ s, ∫ (x : Fin N → Space), PP f ψ i x * ψ x ≤ (m ^ 2 * ∫ (x : Fin N → Space), ψ x ^ 2) + ∑ i ∈ s, ∑ i_1 ∈ s, ∫ (x : Fin N → Space), PP f ψ i x * PP f ψ i_1 x
  have : ∑ i∈s, ∑ j∈s, ∫ x, PP f ψ i x*PP f ψ j x≤ m*∑ i∈s, ∫ x, PP f ψ i x*ψ x := by
   rw [mul_sum]; refine sum_le_sum fun i hi => ?_
   --> i : Fin N;  hi : i ∈ s
   --> ⊢ ∑ j ∈ s, ∫ (x : Fin N → Space), PP f ψ i x * PP f ψ j x ≤ m * ∫ (x : Fin N → Space), PP f ψ i x * ψ x
   rw [← add_sum_erase _ _ hi]; /-> ⊢ (∫ (x : Fin N → Space), PP f ψ i x * PP f ψ i x) + ∑ x ∈ s.erase i, ∫ (x_1 : Fin N → Space), PP f ψ i x_1 * PP f ψ x x_1 ≤ … -/ exact add_le_of_le_of_nonpos (D i) (sum_nonpos fun j hj => O i j (ne_of_mem_erase hj).symm (hs i hi j (mem_of_mem_erase hj)))
  rw [no] at h; /-> h : … ≤ m ^ 2 * 1 + … -/ exact le_of_mul_le_mul_left (by linarith) m0
 rw [← sum_filter_add_sum_filter_not univ (fun i : Fin N => i.1< u),two_mul]
 --> ⊢ (∑ x with ↑x < u, ∫ (x_1 : Fin N → Space), PP f ψ x x_1 * ψ x_1) + ∑ x with ¬↑x < u, ∫ (x_1 : Fin N → Space), PP f ψ x x_1 * ψ x_1 ≤ n + n
 apply add_le_add <;> apply S <;> simp only [mem_filter] <;> omega
lemma locI (c : Continuous ψ) (k : HasCompactSupport ψ) {V : (Fin N → Space) → ℝ} (h : Integrable fun x : Fin N → Space => V x*∏ i, ga 1 (x i)) : Integrable fun x => V x*ψ x^2 := by
 have p (x : Fin N → Space) : ∏ i, ga 1 (x i)≠0 := by unfold ga; /-> ⊢ ∏ i, rexp (-(‖x i‖ ^ 2 / 1)) / √(π * 1) ^ 3 ≠ 0 -/ positivity
 have d : Continuous fun x => ψ x/(∏ i, ga 1 (x i))*ψ x := (c.div (by unfold ga; fun_prop) p).mul c
 refine (Bd.int ⟨d.measurable,d.bounded_above_of_compact_support k.mul_left⟩ h).congr (.of_forall fun x => ?_)
 --> x : Fin N → Space
 --> ⊢ (fun x => (ψ x / ∏ i, ga 1 (x i)) * ψ x * (V x * ∏ i, ga 1 (x i))) x = (fun x => V x * ψ x ^ 2) x
 have := p x; dsimp only; /-> this : ∏ i, ga 1 (x i) ≠ 0  ⊢ (ψ x / ∏ i, ga 1 (x i)) * ψ x * (V x * ∏ i, ga 1 (x i)) = V x * ψ x ^ 2 -/ field_simp
lemma cI1 (c : Continuous ψ) (k : HasCompactSupport ψ) (i) (R : Space) : Integrable fun x : Fin N → Space => 1/‖x i-R‖*ψ x^2 :=
 locI c k ((HI.one (fun _ => gaI one_pos) i (conv1 one_pos 0 R)).cg (fun x => by rw [← mul_prod_erase _ _ (mem_univ i),sub_zero]; ring) rfl).1
lemma cI2 (c : Continuous ψ) (k : HasCompactSupport ψ) (i j) : Integrable fun x : Fin N → Space => 1/‖x j-x i‖*ψ x^2 := by
 by_cases e : i=j; /-> e : i = j -/ simp [e]
 --> e : ¬i = j
 exact locI c k ((HI.two (fun _ => gaI one_pos) e (conv2 one_pos one_pos 0 0)).cg (fun x => by rw [← prod_mul_prod_compl {i,j},prod_pair e]; simp only [sub_zero]; ring) rfl).1
lemma aeinj : ∀ᵐ x : Fin N → Space, ∀ i j, i≠j → x i≠x j := …  -- left out, as it's proved elsewhere
lemma onsager {ι} (s : Finset ι) (q b : ι → ℝ) (R : ι → Space) (hb : ∀ k∈s, 0< b k) (x : Fin N → Space) (a : Fin N → ℝ) (ha : ∀ i, 0< a i) (h : ∀ i j, i≠j → x i≠x j) :
 ∑ i, (∑ k∈s, q k*K (a i+b k) (‖x i-R k‖^2)-K (a i+a i) 0/2)-(∑ k∈s, ∑ l∈s, q k*q l*K (b k+b l) (‖R k-R l‖^2))/2≤ 1/2*∑ i, ∑ j, 1/‖x j-x i‖ := by
 have p := Kpd (univ.disjSum s) (Sum.elim (fun _ => -1) q) (Sum.elim a b) (Sum.elim x R) (by simpa [ha] using hb)
 --> p : 0 ≤ ∑ i ∈ univ.disjSum s, ∑ j ∈ univ.disjSum s, Sum.elim (fun x => -1) q i * Sum.elim (fun x => -1) q j * K (Sum.elim a b i + Sum.elim a b j) (‖Sum.elim x R i - Sum.elim x R j‖ ^ 2)
 simp only [sum_disjSum,Sum.elim_inl,Sum.elim_inr,sum_add_distrib,neg_mul,mul_neg,one_mul,mul_one,neg_neg,sum_neg_distrib] at p
 --> p : 0 ≤ -(-∑ x_1, ∑ x_2, K (a x_1 + a x_2) (‖x x_1 - x x_2‖ ^ 2) + ∑ x_1 ∈ s, ∑ x_2, q x_1 * K (b x_1 + a x_2) (‖R x_1 - x x_2‖ ^ 2)) + (-∑ x_1, ∑ x_2 ∈ s, q x_2 * K (a x_1 + b x_2) (‖x x_1 - R x_2‖ ^ 2) + ∑ x ∈ s, ∑ x_1 ∈ s, q x * q x_1 * K (b x + b x_1) (‖R x - R x_1‖ ^ 2))
 have e : ∑ k∈s, ∑ i, q k*K (b k+a i) (‖R k-x i‖^2)=∑ i, ∑ k∈s, q k*K (a i+b k) (‖x i-R k‖^2) := by rw [sum_comm]; /-> ⊢ ∑ y, ∑ x_1 ∈ s, q x_1 * K (b x_1 + a y) (‖R x_1 - x y‖ ^ 2) = … -/ simp only [add_comm (b _),norm_sub_rev (R _)]
 have d : ∑ i, ∑ j, K (a i+a j) (‖x i-x j‖^2)≤ ∑ i, ∑ j, (1/‖x j-x i‖+if i=j then K (a i+a i) 0 else 0) := by
  gcongr with i _ j _; split_ifs with e; /-> i : Fin N;  a✝¹ : i ∈ univ;  j : Fin N;  a✝ : j ∈ univ;  e : i = j  ⊢ K (a i + a j) (‖x i - x j‖ ^ 2) ≤ 1 / ‖x j - x i‖ + K (a i + a i) 0 -/ simp [e]
  --> i : Fin N;  a✝¹ : i ∈ univ;  j : Fin N;  a✝ : j ∈ univ;  e : ¬i = j
  --> ⊢ K (a i + a j) (‖x i - x j‖ ^ 2) ≤ 1 / ‖x j - x i‖ + 0
  rw [add_zero,norm_sub_rev (x j)]; /-> ⊢ K (a i + a j) (‖x i - x j‖ ^ 2) ≤ 1 / ‖x i - x j‖ -/ exact Kle _ (norm_pos_iff.2 (sub_ne_zero.2 (h i j e)))
 simp only [sum_add_distrib,sum_ite_eq,mem_univ,if_true] at d
 --> d : ∑ i, ∑ j, K (a i + a j) (‖x i - x j‖ ^ 2) ≤ ∑ x_1, ∑ x_2, 1 / ‖x x_2 - x x_1‖ + ∑ x, K (a x + a x) 0
 rw [sum_sub_distrib,← sum_div]; /-> ⊢ ∑ x_1, ∑ k ∈ s, q k * K (a x_1 + b k) (‖x x_1 - R k‖ ^ 2) - (∑ i, K (a i + a i) 0) / 2 - … ≤ 1 / 2 * ∑ i, ∑ j, 1 / ‖x j - x i‖ -/ linarith
end
section
open Numerics
def II (a b : ℝ) (f : ℝ → ℝ) (v : ℝ) := Continuous f ∧ ∫ x in a..b, f x=v
section
variable {a b v w : ℝ} {f g u d : ℝ → ℝ}
lemma II.of (a b) (f : ℝ → ℝ) (c : Continuous f := by fun_prop) : II a b f (∫ x in a..b, f x) := ⟨c,rfl⟩
lemma II.add (h : II a b f v) (k : II a b g w) : II a b (fun x => f x+g x) (v+w) := ⟨h.1.add k.1,by rw [intervalIntegral.integral_add (h.1.intervalIntegrable _ _) (k.1.intervalIntegrable _ _),h.2,k.2]⟩
lemma II.mul (h : II a b f v) (c) : II a b (fun x => c*f x) (c*v) := ⟨continuous_const.mul h.1,by simp [h.2]⟩
lemma II.c (a b c) : II a b (fun _ => c) ((b-a)*c) := ⟨continuous_const,by simp⟩
lemma II.le (h : II a b f v) (k : II a b g w) (l : a≤ b) (e : ∀ x∈Set.Icc a b, f x≤ g x) : v≤ w := h.2 ▸ k.2 ▸ intervalIntegral.integral_mono_on l (h.1.intervalIntegrable _ _) (k.1.intervalIntegrable _ _) e
lemma II.ftc (a b) (h : ∀ x, HasDerivAt u (d x) x) (c : Continuous d) : II a b d (u b-u a) := ⟨c,intervalIntegral.integral_eq_sub_of_hasDerivAt (fun x _ => h x) (c.intervalIntegrable _ _)⟩
lemma cell (D : ∀ x, HasDerivAt u (d x) x) (c : Continuous d) {h m k κ : ℝ} (hp : 0< h) (hb : b-a=h) (hm : ∫ x in a..b, u x=h*m) (kp : 0≤ κ) (hk : κ=2*(k-|v| *h^2)/h) :
 κ*((u b-m)^2+(u a-m)^2)+v*h*m^2≤ ∫ x in a..b, (k*d x^2+v*u x^2) := by
 have cu : Continuous u := continuous_iff_continuousAt.2 fun x => (D x).continuousAt
 have l : a≤ b := by linarith
 obtain ⟨e,E⟩ : ∃ e, II a b (fun x => d x^2) e := ⟨_,.of _ _ _⟩
 obtain ⟨n,U⟩ : ∃ e, II a b (fun x => u x^2) e := ⟨_,.of _ _ _⟩
 have M : II a b u (h*m) := ⟨cu,hm⟩
 have A : 2*((u b-m)^2+(u a-m)^2)≤ h*e := by
  let p := (6*m-4*u a-2*u b)/h; let q := 6*(u a+u b-2*m)/h^2
  have X (x : ℝ) := (hasDerivAt_id' x).sub_const a
  --> X : ∀ (x : ℝ), HasDerivAt (fun x => x - a) 1 x
  have T := II.ftc a b (fun x => (((((X x).const_mul q).const_add p).fun_mul (D x)).const_mul 2).fun_sub ((((X x).const_mul (p^2)).fun_add (((X x).fun_pow 2).const_mul (p*q))).fun_add (((X x).fun_pow 3).const_mul (q^2/3)))) (by fun_prop)
  --> T : II a b (fun x => 2 * (q * 1 * u x + (p + q * (x - a)) * d x) - (p ^ 2 * 1 + p * q * (↑2 * (x - a) ^ (2 - 1) * 1) + q ^ 2 / 3 * (↑3 * (x - a) ^ (3 - 1) * 1))) (2 * ((p + q * (b - a)) * u b) - (p ^ 2 * (b - a) + p * q * (b - a) ^ 2 + q ^ 2 / 3 * (b - a) ^ 3) - (2 * ((p + q * (a - a)) * u a) - (p ^ 2 * (a - a) + p * q * (a - a) ^ 2 + q ^ 2 / 3 * (a - a) ^ 3)))
  have t := (T.add (M.mul (-2*q))).le E l (fun x _ => by norm_num; /-> x : ℝ;  x✝ : x ∈ Set.Icc a b  ⊢ 2 * (q * u x + (p + q * (x - a)) * d x) ≤ d x ^ 2 + 2 * q * u x + (p ^ 2 + p * q * (2 * (x - a)) + q ^ 2 / 3 * (3 * (x - a) ^ 2)) -/ nlinarith only [sq_nonneg (d x-p-q*(x-a))])
  --> t : 2 * ((p + q * (b - a)) * u b) - (p ^ 2 * (b - a) + p * q * (b - a) ^ 2 + q ^ 2 / 3 * (b - a) ^ 3) - (2 * ((p + q * (a - a)) * u a) - (p ^ 2 * (a - a) + p * q * (a - a) ^ 2 + q ^ 2 / 3 * (a - a) ^ 3)) + -2 * q * (h * m) ≤ e
  refine le_trans ?_ (mul_le_mul_of_nonneg_left t hp.le)
  --> ⊢ 2 * ((u b - m) ^ 2 + (u a - m) ^ 2) ≤ h * (2 * ((p + q * (b - a)) * u b) - (p ^ 2 * (b - a) + p * q * (b - a) ^ 2 + q ^ 2 / 3 * (b - a) ^ 3) - (2 * ((p + q * (a - a)) * u a) - (p ^ 2 * (a - a) + p * q * (a - a) ^ 2 + q ^ 2 / 3 * (a - a) ^ 3)) + -2 * q * (h * m))
  refine (le_add_of_nonneg_right (mul_nonneg zero_le_two (sq_nonneg (u a+u b-2*m)))).trans_eq ?_
  --> ⊢ 2 * ((u b - m) ^ 2 + (u a - m) ^ 2) + 2 * (u a + u b - 2 * m) ^ 2 = …
  simp only [hb,sub_self,p,q]; field_simp; ring
 have B (x) (hx : x∈Set.Icc a b) : (u x-u a)^2≤ h*e := by
  have t := ((II.ftc a x D c).mul (2*h*(u x-u a))).le (((II.of a x (fun x => d x^2)).mul (h^2)).add (II.c a x ((u x-u a)^2))) hx.1 (fun y _ => by nlinarith only [sq_nonneg (h*d y-(u x-u a))])
  --> t : 2 * h * (u x - u a) * (u x - u a) ≤ (h ^ 2 * ∫ (x : ℝ) in a..x, d x ^ 2) + (x - a) * (u x - u a) ^ 2
  have s : ∫ y in a..x, d y^2≤ e := E.2 ▸ intervalIntegral.integral_mono_interval le_rfl hx.1 hx.2 (.of_forall fun _ => sq_nonneg _) (E.1.intervalIntegrable _ _)
  grw [s,show x-a≤ h by linarith [hx.2]] at t
  --> t : 2 * h * (u x - u a) * (u x - u a) ≤ h ^ 2 * e + h * (u x - u a) ^ 2
  exact le_of_mul_le_mul_left (by linarith) hp
 have t := (U.add (M.mul (-2*u a))).le (II.c a b (h*e-u a^2)) l (fun x hx => by linarith [B x hx])
 --> t : n + -2 * u a * (h * m) ≤ (b - a) * (h * e - u a ^ 2)
 have s := (M.mul (2*m)).le (U.add (II.c a b (m^2))) l (fun x _ => by nlinarith only [sq_nonneg (u x-m)])
 --> s : 2 * m * (h * m) ≤ n + (b - a) * m ^ 2
 rw [hb] at t s
 --> t : n + -2 * u a * (h * m) ≤ h * (h * e - u a ^ 2);  s : 2 * m * (h * m) ≤ n + h * m ^ 2
 have v0 : 0≤ n-h*m^2 := by linarith
 have v1 : n-h*m^2≤ h^2*e := by linarith [mul_nonneg hp.le (sq_nonneg (u a-m))]
 rw [((E.mul k).add (U.mul v)).2,show k=κ*h/2+|v| *h^2 by rw [hk]; field_simp; /-> ⊢ k = k - |v| * h ^ 2 + |v| * h ^ 2 -/ ring]
 --> ⊢ κ * ((u b - m) ^ 2 + (u a - m) ^ 2) + v * h * m ^ 2 ≤ (κ * h / 2 + |v| * h ^ 2) * e + v * n
 linarith [mul_le_mul_of_nonneg_left A kp,mul_le_mul_of_nonneg_left v1 (abs_nonneg v),mul_le_mul_of_nonneg_right (neg_abs_le v) v0]
end
lemma rr0 (i) : 0≤ rr i := by unfold rr; positivity
lemma rrA : Antitone rr := fun i j h => by unfold rr; /-> ⊢ 6 * (↑(65536 - j) ^ 2 + 9) / 4294967305 ≤ 6 * (↑(65536 - i) ^ 2 + 9) / 4294967305 -/ gcongr
lemma rrP {i} (h : i<65536) : 0< rr i := by have := Nat.sub_pos_of_lt h; unfold rr; /-> this : 0 < 65536 - i  ⊢ 0 < 6 * (↑(65536 - i) ^ 2 + 9) / 4294967305 -/ positivity
lemma hhP {i} (h : i<65536) : 0< hh i := by unfold hh rr; rw [sub_pos]; have : ((65536-(i+1):ℕ):ℝ)<(65536-i:ℕ) := Nat.cast_lt.2 (by omega); /-> ⊢ 6 * (↑(65536 - (i + 1)) ^ 2 + 9) / 4294967305 < 6 * (↑(65536 - i) ^ 2 + 9) / 4294967305 -/ linarith [pow_lt_pow_left₀ this (Nat.cast_nonneg _) two_ne_zero]
def QQ (P : ℕ → ℝ) (z : ℝ) (y : ℕ → ℝ) := P 12*z^2+2*z*(P 9*y 0+P 10*y 1+P 11*y 2)+P 0*y 0^2+P 4*y 1^2+P 8*y 2^2+2*(P 1*y 0*y 1+P 2*y 0*y 2+P 5*y 1*y 2)
def RP (a l i j : ℕ) : ℝ := if i=0 then (if j=0 ∨ j=4 ∨ j=8 then 1 else 0) else Ri a l (i-1) j
lemma rstep (a l i) (h : 0< piv a l i) (z m y) : QQ (Ri a l i) z y≤ QQ (RP a l i) m (fun k => y k+F a l k (i/64)*(hh i*m))+vl a l i*hh i*m^2+ka a l i*ka a l (i+1)/(ka a l i+ka a l (i+1))*(z-m)^2 := by
 let P := RP a l i; let f k := F a l k (i/64)*hh i
 let b k := P (9+k)+∑ j∈range 3, P (3*min k j+max k j)*f j
 let p := P 12+vl a l i*hh i+∑ k∈range 3, (P (9+k)+b k)*f k
 set c := ka a l i*ka a l (i+1)/(ka a l i+ka a l (i+1))
 --> ⊢ QQ (Ri a l i) z y ≤ … + c * (z - m) ^ 2
 have E (e) : Ri a l i e=if e<9 then P e-b (e/3)*b (e%3)/(c+p) else if e<12 then c*b (e-9)/(c+p) else c*p/(c+p) := by rw [Ri]; rfl
 change 0< c+p at h
 refine (le_add_of_nonneg_right (div_nonneg (sq_nonneg ((c+p)*m-c*z+b 0*y 0+b 1*y 1+b 2*y 2)) h.le)).trans_eq ?_
 --> ⊢ QQ (Ri a l i) z y + ((c + p) * m - c * z + b 0 * y 0 + b 1 * y 1 + b 2 * y 2) ^ 2 / (c + p) = …
 trans QQ P 0 y+p*m^2+2*m*(b 0*y 0+b 1*y 1+b 2*y 2)+c*(z-m)^2
 --> ⊢ … = QQ P 0 y + p * m ^ 2 + 2 * m * (b 0 * y 0 + b 1 * y 1 + b 2 * y 2) + c * (z - m) ^ 2
 · clear_value c p b; norm_num [QQ,E]; field_simp; ring
 --> ⊢ QQ P 0 y + p * m ^ 2 + 2 * m * (b 0 * y 0 + b 1 * y 1 + b 2 * y 2) + c * (z - m) ^ 2 = …
 · norm_num [QQ,p,b,f,P,sum_range_succ]; ring
local notation "Ic" => Finset.range 65534
def ed (a l i) (u d : ℝ) := ww a i*rr (i+1)^2*d^2+vl a l i*u^2
lemma chan (H : Facts) {a l} (ha : a<36) (hl : l<3) {u d : ℝ → ℝ} (D : ∀ x, HasDerivAt u (d x) x) (c : Continuous d) :
 0≤ (∑ i∈Ic, ∫ r in rr (i+1)..rr i, ed a l i (u r) (d r))+∑ k∈range 3, (∑ i∈Ic, F a l k (i/64)*∫ r in rr (i+1)..rr i, u r)^2 := by
 have kp := H.2.2.2.2.2.2.2.1 a ha l hl
 --> kp : ∀ i < 65535, 0 < ka a l i
 have A (n) : n≤ 65534 → ∀ z y, QQ (RP a l n) z y≤ (∑ i∈range n, ∫ r in rr (i+1)..rr i, ed a l i (u r) (d r))+∑ k∈range 3, (y k+∑ i∈range n, F a l k (i/64)*∫ r in rr (i+1)..rr i, u r)^2+ka a l n*(u (rr n)-z)^2 := by
  induction n with
  --> ⊢ 0 ≤ 65534 → ∀ (z : ℝ) (y : ℕ → ℝ), QQ (RP a l 0) z y ≤ (∑ i ∈ range 0, …) + ∑ k ∈ range 3, (y k + ∑ i ∈ range 0, …) ^ 2 + ka a l 0 * (u (rr 0) - z) ^ 2
  | zero => intro _ z y; have := kp 0 (by simp); simp [QQ,RP,sum_range_succ]; /-> a✝ : 0 ≤ 65534;  z : ℝ;  y : ℕ → ℝ;  this : 0 < ka a l 0  ⊢ 0 ≤ ka a l 0 * (u (rr 0) - z) ^ 2 -/ positivity
  | succ n ih =>
   --> ih : n ≤ 65534 → ∀ (z : ℝ) (y : ℕ → ℝ), QQ (RP a l n) z y ≤ (∑ i ∈ range n, ∫ (r : ℝ) in rr (i + 1)..rr i, ed a l i (u r) (d r)) + ∑ k ∈ range 3, (y k + ∑ i ∈ range n, F a l k (i / 64) * ∫ (r : ℝ) in rr (i + 1)..rr i, u r) ^ 2 + ka a l n * (u (rr n) - z) ^ 2
   --> ⊢ n + 1 ≤ 65534 → ∀ (z : ℝ) (y : ℕ → ℝ), QQ (RP a l (n + 1)) z y ≤ (∑ i ∈ range (n + 1), …) + ∑ k ∈ range 3, (y k + ∑ i ∈ range (n + 1), …) ^ 2 + ka a l (n + 1) * (u (rr (n + 1)) - z) ^ 2
   intro hn z y
   --> hn : n + 1 ≤ 65534;  z : ℝ;  y : ℕ → ℝ
   have hp := hhP (i:=n) (by omega); have k1 := kp n (by omega); have k2 := kp (n+1) (by omega)
   --> hp : 0 < hh n;  k1 : 0 < ka a l n;  k2 : 0 < ka a l (n + 1)
   obtain ⟨m,hm⟩ : ∃ m, ∫ r in rr (n+1)..rr n, u r=hh n*m := ⟨_,(mul_div_cancel₀ _ hp.ne').symm⟩
   have s := rstep a l n (H.2.2.2.2.2.2.2.2.1 a ha l hl n hn) z m y
   --> s : QQ (Ri a l n) z y ≤ (QQ (RP a l n) m fun k => y k + F a l k (n / 64) * (hh n * m)) + vl a l n * hh n * m ^ 2 + ka a l n * ka a l (n + 1) / (ka a l n + ka a l (n + 1)) * (z - m) ^ 2
   have t := ih (by omega) m (fun k => y k+F a l k (n/64)*(hh n*m))
   --> t : (QQ (RP a l n) m fun k => y k + F a l k (n / 64) * (hh n * m)) ≤ (∑ i ∈ range n, ∫ (r : ℝ) in rr (i + 1)..rr i, ed a l i (u r) (d r)) + ∑ k ∈ range 3, (y k + F a l k (n / 64) * (hh n * m) + ∑ i ∈ range n, F a l k (i / 64) * ∫ (r : ℝ) in rr (i + 1)..rr i, u r) ^ 2 + ka a l n * (u (rr n) - m) ^ 2
   have e := cell (a:=rr (n+1)) (b:=rr n) (v:=vl a l n) (k:=ww a n*rr (n+1)^2) D c hp rfl hm k1.le rfl
   --> e : ka a l n * ((u (rr n) - m) ^ 2 + (u (rr (n + 1)) - m) ^ 2) + vl a l n * hh n * m ^ 2 ≤ ∫ (x : ℝ) in rr (n + 1)..rr n, ww a n * rr (n + 1) ^ 2 * d x ^ 2 + vl a l n * u x ^ 2
   have g : ka a l n*ka a l (n+1)/(ka a l n+ka a l (n+1))*(z-m)^2≤ ka a l n*(u (rr (n+1))-m)^2+ka a l (n+1)*(u (rr (n+1))-z)^2 := by
    rw [div_mul_eq_mul_div,div_le_iff₀ (by positivity)]; /-> ⊢ ka a l n * ka a l (n + 1) * (z - m) ^ 2 ≤ (ka a l n * (u (rr (n + 1)) - m) ^ 2 + …) * (ka a l n + ka a l (n + 1)) -/ linarith [sq_nonneg (ka a l n*(u (rr (n+1))-m)+ka a l (n+1)*(u (rr (n+1))-z))]
   rw [show RP a l (n+1)=Ri a l n by ext; /-> ⊢ RP a l (n + 1) x✝ = Ri a l n x✝ -/ simp [RP]]
   --> ⊢ QQ (Ri a l n) z y ≤ …
   simp only [sum_range_succ,sum_range_zero,hm,ed] at t ⊢; linarith
 have := A 65534 le_rfl (u (rr 65534)) (fun _ => 0)
 --> this : (QQ (RP a l 65534) (u (rr 65534)) fun x => 0) ≤ (∑ i ∈ Ic, ∫ (r : ℝ) in rr (i + 1)..rr i, ed a l i (u r) (d r)) + ∑ k ∈ range 3, (0 + ∑ i ∈ Ic, F a l k (i / 64) * ∫ (r : ℝ) in rr (i + 1)..rr i, u r) ^ 2 + ka a l 65534 * (u (rr 65534) - u (rr 65534)) ^ 2
 simp [QQ,RP] at this
 --> this : Ri a l 65533 12 * u (rr 65534) ^ 2 ≤ … + ∑ x ∈ range 3, (∑ i ∈ Ic, F a l x (i / 64) * ∫ (r : ℝ) in rr (i + 1)..rr i, u r) ^ 2
 exact (mul_nonneg (H.2.2.2.2.2.2.2.2.2.1 a ha l hl) (sq_nonneg _)).trans this
def gr (u : Space → ℝ) (x) := ∑ k, pd u k x^2
lemma gr0 (u x) : 0≤ gr u x := by unfold gr; positivity
lemma lagr (u x) : ‖x‖^2*gr u x=fderiv ℝ u x x^2+∑ k, fderiv ℝ u x (tv k x)^2 := by
 have e : x=x 0•ee 0+x 1•ee 1+x 2•ee 2 := by ext i; /-> i : Fin 3  ⊢ x.ofLp i = (x.ofLp 0 • ee 0 + x.ofLp 1 • ee 1 + x.ofLp 2 • ee 2).ofLp i -/ fin_cases i <;> simp
 rw [congrArg (fderiv ℝ u x) e,nsq]; simp [gr,pd,tv,Fin.sum_univ_three,ee]; ring
lemma spS {f : ℝ → Sp → ℝ} (c : Continuous fun p : ℝ×Sp => f p.1 p.2) {a b} (h : a≤ b) : HI (fun w => ∫ r in a..b, f r w) (∫ r in a..b, ∫ w, f r w) := by
 have i : Integrable (Function.uncurry f) ((volume.restrict (Set.Icc a b)).prod volume) := by
  rw [Measure.restrict_prod_eq_prod_univ]; /-> ⊢ Integrable (Function.uncurry f) ((volume.prod volume).restrict (Set.Icc a b ×ˢ Set.univ)) -/ exact c.continuousOn.integrableOn_compact (isCompact_Icc.prod isCompact_univ)
 simp only [intervalIntegral.integral_of_le h,← integral_Icc_eq_integral_Ioc]
 --> ⊢ HI (fun w => ∫ (r : ℝ) in Set.Icc a b, f r w ∂volume) (∫ (r : ℝ) in Set.Icc a b, ∫ (w : ↑Sp), f r w ∂volume)
 exact ⟨i.integral_prod_right,(integral_integral_swap i).symm⟩
def st (c : ℕ → ℝ) (r : ℝ) := ∑ i∈Ic, if r∈Set.Ioc (rr (i+1)) (rr i) then c i else 0
lemma stC (r) : (∃ i<65534, r∈Set.Ioc (rr (i+1)) (rr i) ∧ ∀ c, st c r=c i) ∨ ((r≤ rr 65534 ∨ 6< r) ∧ ∀ c, st c r=0) := by
 have z : rr 0=6 := by norm_num [rr]
 by_cases h : r≤ rr 65534 ∨ 6< r
 --> h : r ≤ rr 65534 ∨ 6 < r
 · refine .inr ⟨h,fun c => sum_eq_zero fun i hi => if_neg fun k => ?_⟩
   --> c : ℕ → ℝ;  i : ℕ;  hi : i ∈ Ic;  k : r ∈ Set.Ioc (rr (i + 1)) (rr i)  ⊢ False
   have := rrA (Nat.zero_le i); have := rrA (show i+1≤ 65534 from mem_range.1 hi); /-> this✝ : rr i ≤ rr 0;  this : rr 65534 ≤ rr (i + 1) -/ rcases h with h|h <;> linarith [k.1,k.2]
 --> h : ¬(r ≤ rr 65534 ∨ 6 < r)
 push Not at h
 --> h : rr 65534 < r ∧ r ≤ 6
 have e (n) : rr n< r → ∃ i< n, r∈Set.Ioc (rr (i+1)) (rr i) := by
  induction n with
  --> ⊢ rr 0 < r → ∃ i < 0, r ∈ Set.Ioc (rr (i + 1)) (rr i)
  | zero => intro; /-> a✝ : rr 0 < r -/ linarith
  --> ih : rr n < r → ∃ i < n, r ∈ Set.Ioc (rr (i + 1)) (rr i)
  --> ⊢ rr (n + 1) < r → ∃ i < n + 1, r ∈ Set.Ioc (rr (i + 1)) (rr i)
  | succ n ih => intro k; rcases lt_or_ge (rr n) r with a|a; exact (ih a).imp fun i h => ⟨by omega,h.2⟩; /-> k : rr (n + 1) < r;  a : r ≤ rr n -/ exact ⟨n,by omega,k,a⟩
 obtain ⟨i,a,b⟩ := e _ h.1
 --> i : ℕ;  a : i < 65534;  b : r ∈ Set.Ioc (rr (i + 1)) (rr i)
 refine .inl ⟨i,a,b,fun c => ?_⟩
 --> c : ℕ → ℝ  ⊢ st c r = c i
 rw [st,sum_eq_single_of_mem i (mem_range.2 a),if_pos b]
 --> ⊢ ∀ b ∈ Ic, b ≠ i → (if r ∈ Set.Ioc (rr (b + 1)) (rr b) then c b else 0) = 0
 refine fun j _ n => if_neg fun k => ?_
 --> j : ℕ;  x✝ : j ∈ Ic;  n : j ≠ i;  k : r ∈ Set.Ioc (rr (j + 1)) (rr j)  ⊢ False
 rcases n.lt_or_gt with n|n <;> linarith [rrA (Nat.add_one_le_of_lt n),k.1,k.2,b.1,b.2]
lemma shells (F : ℕ → Space → ℝ) (G : ℕ → ℝ → Sp → ℝ) (c : ∀ i, Continuous fun p : ℝ×Sp => G i p.1 p.2)
 (e : ∀ i r, 0< r → ∀ w : Sp, r^2*F i (r•w.1)=G i r w) : HI (fun x => st (F · x) ‖x‖) (∑ i∈Ic, ∫ r in rr (i+1)..rr i, ∫ w, G i r w) := by
 unfold st; /-> ⊢ HI (fun x => ∑ i ∈ Ic, if ‖x‖ ∈ Set.Ioc (rr (i + 1)) (rr i) then (fun x_1 => F x_1 x) i else 0) … -/ exact HI.sum _ fun i _ => shell (rr0 _) (rrA i.le_succ) _ _ (c i) (e i)
lemma stMul (c r t) : st (fun i => c i*t) r=st c r*t := by simp only [st,sum_mul,ite_mul,zero_mul]
lemma stm (c) : Measurable (st c) := by unfold st; /-> ⊢ Measurable fun r => ∑ i ∈ Ic, if r ∈ Set.Ioc (rr (i + 1)) (rr i) then c i else 0 -/ exact Finset.measurable_sum _ fun i _ => Measurable.ite measurableSet_Ioc measurable_const measurable_const
attribute [irreducible] st
lemma nrw {r : ℝ} (h : 0< r) (w : Sp) : ‖r•w.1‖=r := by simp [norm_smul,h.le]
def ff (a m k) (x : Space) := st (fun i => F a (lv m) k (i/64)) ‖x‖/‖x‖^2*pe (Yp m) (‖x‖⁻¹•x)
lemma ffI (a m k) {u : Space → ℝ} (c : Continuous u) : HI (fun x => ff a m k x*u x) (∑ i∈Ic, F a (lv m) k (i/64)*∫ r in rr (i+1)..rr i, cf m fun w => u (r•w.1)) := by
 refine (shells (fun i x => F a (lv m) k (i/64)*(pe (Yp m) (‖x‖⁻¹•x)*u x/‖x‖^2)) (fun i r w => F a (lv m) k (i/64)*(YY m w*u (r•w.1))) (by fun_prop) (fun i r h w => ?_)).cg (fun x => by rw [stMul,ff]; ring) (by simp only [integral_const_mul,intervalIntegral.integral_const_mul,cf])
 --> i : ℕ;  r : ℝ;  h : 0 < r;  w : ↑Sp
 --> ⊢ r ^ 2 * (F a (lv m) k (i / 64) * (pe (Yp m) (‖r • ↑w‖⁻¹ • r • ↑w) * u (r • ↑w) / ‖r • ↑w‖ ^ 2)) = F a (lv m) k (i / 64) * ((YY m) w * u (r • ↑w))
 simp only [nrw h,inv_smul_smul₀ h.ne',YY,pCa]; /-> ⊢ r ^ 2 * (F a (lv m) k (i / 64) * (pe (Yp m) ↑w * u (r • ↑w) / r ^ 2)) = F a (lv m) k (i / 64) * (pe (Yp m) ↑w * u (r • ↑w)) -/ field_simp
lemma ffN (a m k) : ∫ x, ff a m k x*ff a m k x≤ nf a (lv m) k := by
 have h := shells (fun i x => F a (lv m) k (i/64)^2/rr (i+1)^2*(pe (Yp m) (‖x‖⁻¹•x)^2/‖x‖^2)) (fun i r w => F a (lv m) k (i/64)^2/rr (i+1)^2*(YY m w*YY m w)) (by fun_prop) (fun i r h w => by simp only [nrw h,inv_smul_smul₀ h.ne',YY,pCa]; /-> i : ℕ;  r : ℝ;  h : 0 < r;  w : ↑Sp  ⊢ r ^ 2 * (F a (lv m) k (i / 64) ^ 2 / rr (i + 1) ^ 2 * (pe (Yp m) ↑w ^ 2 / r ^ 2)) = F a (lv m) k (i / 64) ^ 2 / rr (i + 1) ^ 2 * (pe (Yp m) ↑w * pe (Yp m) ↑w) -/ field_simp)
 --> h : HI (fun x => st (fun x_1 => F a (lv m) k (x_1 / 64) ^ 2 / rr (x_1 + 1) ^ 2 * (pe (Yp m) (‖x‖⁻¹ • x) ^ 2 / ‖x‖ ^ 2)) ‖x‖) (∑ i ∈ Ic, ∫ (r : ℝ) in rr (i + 1)..rr i, ∫ (w : ↑Sp), F a (lv m) k (i / 64) ^ 2 / rr (i + 1) ^ 2 * ((YY m) w * (YY m) w))
 refine (integral_mono_of_nonneg (.of_forall fun _ => mul_self_nonneg _) h.1 (.of_forall fun x => ?_)).trans_eq ?_
 --> x : Space
 --> ⊢ ff a m k x * ff a m k x ≤ (fun x => st (fun x_1 => F a (lv m) k (x_1 / 64) ^ 2 / rr (x_1 + 1) ^ 2 * (pe (Yp m) (‖x‖⁻¹ • x) ^ 2 / ‖x‖ ^ 2)) ‖x‖) x
 · rcases stC ‖x‖ with ⟨i,hi,b,e⟩|⟨_,e⟩ <;> simp only [ff,e]; swap; /-> left✝ : ‖x‖ ≤ rr 65534 ∨ 6 < ‖x‖;  e : ∀ (c : ℕ → ℝ), st c ‖x‖ = 0  ⊢ 0 / ‖x‖ ^ 2 * pe (Yp m) (‖x‖⁻¹ • x) * (0 / ‖x‖ ^ 2 * pe (Yp m) (‖x‖⁻¹ • x)) ≤ 0 -/ simp
   --> i : ℕ;  hi : i < 65534;  b : ‖x‖ ∈ Set.Ioc (rr (i + 1)) (rr i);  e : ∀ (c : ℕ → ℝ), st c ‖x‖ = c i
   --> ⊢ F a (lv m) k (i / 64) / ‖x‖ ^ 2 * pe (Yp m) (‖x‖⁻¹ • x) * (F a (lv m) k (i / 64) / ‖x‖ ^ 2 * pe (Yp m) (‖x‖⁻¹ • x)) ≤ F a (lv m) k (i / 64) ^ 2 / rr (i + 1) ^ 2 * …
   have := rrP (i:=i+1) (by omega)
   --> this : 0 < rr (i + 1)
   trans F a (lv m) k (i/64)^2/‖x‖^2*(pe (Yp m) (‖x‖⁻¹•x)^2/‖x‖^2)
   --> ⊢ … ≤ F a (lv m) k (i / 64) ^ 2 / ‖x‖ ^ 2 * …
   · apply le_of_eq; /-> ⊢ F a (lv m) k (i / 64) / ‖x‖ ^ 2 * pe (Yp m) (‖x‖⁻¹ • x) * (F a (lv m) k (i / 64) / ‖x‖ ^ 2 * pe (Yp m) (‖x‖⁻¹ • x)) = F a (lv m) k (i / 64) ^ 2 / ‖x‖ ^ 2 * (pe (Yp m) (‖x‖⁻¹ • x) ^ 2 / ‖x‖ ^ 2) -/ ring
   --> ⊢ F a (lv m) k (i / 64) ^ 2 / ‖x‖ ^ 2 * … ≤ F a (lv m) k (i / 64) ^ 2 / rr (i + 1) ^ 2 * (pe (Yp m) (‖x‖⁻¹ • x) ^ 2 / ‖x‖ ^ 2)
   · gcongr; /-> ⊢ rr (i + 1) ≤ ‖x‖ -/ exact b.1.le
 --> ⊢ ∫ (a_1 : Space), st (fun x => F a (lv m) k (x / 64) ^ 2 / rr (x + 1) ^ 2 * (pe (Yp m) (‖a_1‖⁻¹ • a_1) ^ 2 / ‖a_1‖ ^ 2)) ‖a_1‖ = nf a (lv m) k
 rw [h.2,nf]; refine sum_congr rfl fun i _ => ?_
 --> i : ℕ;  x✝ : i ∈ Ic
 --> ⊢ ∫ (r : ℝ) in rr (i + 1)..rr i, ∫ (w : ↑Sp), F a (lv m) k (i / 64) ^ 2 / rr (i + 1) ^ 2 * ((YY m) w * (YY m) w) = F a (lv m) k (i / 64) ^ 2 / rr (i + 1) ^ 2 * hh i
 rw [integral_const_mul,YY1,intervalIntegral.integral_const,smul_eq_mul,hh]; /-> ⊢ (rr i - rr (i + 1)) * (… * 1) = … * (rr i - rr (i + 1)) -/ ring
lemma rayD {u : Space → ℝ} (s : ContDiff ℝ (⊤:ℕ∞) u) (r : ℝ) (w : Space) : HasDerivAt (fun r : ℝ => u (r•w)) (fderiv ℝ u (r•w) w) r :=
 ((s.differentiable (by simp) _).hasFDerivAt.comp_hasDerivAt r ((hasDerivAt_id' r).smul_const w)).congr_deriv (by simp)
lemma atomI (H : Facts) {a} (ha : a<36) {u : Space → ℝ} (s : ContDiff ℝ (⊤:ℕ∞) u) : ∃ E, HI (fun x => st (ww a) ‖x‖*gr u x+st (vv a) ‖x‖/‖x‖^2*u x^2) E ∧ 0≤ E+∑ m, ∑ k∈range 3, (∫ x, ff a m k x*u x)^2 := by
 have cu := s.continuous; have cd := s.continuous_fderiv (by simp)
 --> cu : Continuous u;  cd : Continuous (fderiv ℝ u)
 have cg : Continuous (gr u) := by unfold gr pd; /-> ⊢ Continuous fun x => ∑ k, (fderiv ℝ u x) (EuclideanSpace.single k 1) ^ 2 -/ fun_prop
 let G i (r : ℝ) (w : Sp) := ww a i*(r^2*gr u (r•w.1))+vv a i*u (r•w.1)^2
 have cG (i) : Continuous fun p : ℝ×Sp => G i p.1 p.2 := by unfold G; /-> ⊢ Continuous fun p => ww a i * (p.1 ^ 2 * gr u (p.1 • ↑p.2)) + vv a i * u (p.1 • ↑p.2) ^ 2 -/ fun_prop
 refine ⟨_,(shells (fun i x => ww a i*gr u x+vv a i/‖x‖^2*u x^2) G cG (fun i r h w => by simp only [nrw h,G]; field_simp)).cg (fun x => by rcases stC ‖x‖ with ⟨i,_,_,e⟩|⟨_,e⟩ <;> simp [e]) rfl,?_⟩
 --> ⊢ 0 ≤ (∑ i ∈ Ic, ∫ (r : ℝ) in rr (i + 1)..rr i, ∫ (w : ↑Sp), G i r w) + …
 let c m (r : ℝ) := cf m fun w => u (r•w.1)
 let d m (r : ℝ) := cf m fun w => fderiv ℝ u (r•w.1) w
 have cc (m) : Continuous (c m) := spC (by fun_prop)
 have dc (m) : Continuous (d m) := spC (by fun_prop)
 have D (m r) : HasDerivAt (c m) (d m r) r := spD (f:=fun r w => YY m w*u (r•w.1)) (g:=fun r w => YY m w*fderiv ℝ u (r•w.1) w) (by fun_prop) (by fun_prop) (fun r w => (rayD s r w).const_mul _) r
 let T i (r : ℝ) (w : Sp) := ed a 2 i (u (r•w.1)-∑ m, c m r*YY m w) (fderiv ℝ u (r•w.1) w-∑ m, d m r*YY m w)
 have cT (i) : Continuous fun p : ℝ×Sp => T i p.1 p.2 := by unfold T ed; /-> ⊢ Continuous fun p => ww a i * rr (i + 1) ^ 2 * ((fderiv ℝ u (p.1 • ↑p.2)) ↑p.2 - ∑ m, d m p.1 * (YY m) p.2) ^ 2 + vl a 2 i * (u (p.1 • ↑p.2) - ∑ m, c m p.1 * (YY m) p.2) ^ 2 -/ fun_prop
 have A : 0≤ ∑ i∈Ic, ∫ r in rr (i+1)..rr i, ∫ w, T i r w := by
  rw [← (HI.sum Ic fun i _ => spS (cT i) (rrA (Nat.le_add_right i 1))).2]; refine integral_nonneg fun w => ?_
  --> w : ↑Sp  ⊢ 0 w ≤ ∑ i ∈ Ic, ∫ (r : ℝ) in rr (i + 1)..rr i, T i r w
  have := chan H ha (l:=2) (by simp) (fun r => (rayD s r w).fun_sub (HasDerivAt.fun_sum (u:=univ) fun m _ => (D m r).mul_const (YY m w))) (by fun_prop)
  --> this : 0 ≤ (∑ i ∈ Ic, ∫ (r : ℝ) in rr (i + 1)..rr i, ed a 2 i (u (r • ↑w) - ∑ i, c i r * (YY i) w) ((fderiv ℝ u (r • ↑w)) ↑w - ∑ i, d i r * (YY i) w)) + ∑ k ∈ range 3, (∑ i ∈ Ic, F a 2 k (i / 64) * ∫ (r : ℝ) in rr (i + 1)..rr i, u (r • ↑w) - ∑ i, c i r * (YY i) w) ^ 2
  rw [sum_eq_zero (s:=range 3) (fun k hk => by rw [sum_eq_zero fun i hi => by rw [H.2.2.2.2.2.2.2.2.2.2.1 a ha k (mem_range.1 hk) _ (by have := mem_range.1 hi; omega),zero_mul]]; simp),add_zero] at this
  --> this : 0 ≤ ∑ i ∈ Ic, …
  simpa only [Pi.zero_apply,T] using this
 have B := sum_nonneg (s:=univ) fun m _ => chan H ha (l:=lv m) (by fin_cases m <;> simp [lv]) (D m) (dc m)
 --> B : 0 ≤ ∑ i, ((∑ i_1 ∈ Ic, ∫ (r : ℝ) in rr (i_1 + 1)..rr i_1, ed a (lv i) i_1 (c i r) (d i r)) + ∑ k ∈ range 3, (∑ i_1 ∈ Ic, F a (lv i) k (i_1 / 64) * ∫ (r : ℝ) in rr (i_1 + 1)..rr i_1, c i r) ^ 2)
 rw [sum_add_distrib,sum_comm] at B
 --> B : 0 ≤ (∑ y ∈ Ic, ∑ x, ∫ (r : ℝ) in rr (y + 1)..rr y, ed a (lv x) y (c x r) (d x r)) + ∑ x, ∑ k ∈ range 3, (∑ i ∈ Ic, F a (lv x) k (i / 64) * ∫ (r : ℝ) in rr (i + 1)..rr i, c x r) ^ 2
 have C (i) : (∑ m, ∫ r in rr (i+1)..rr i, ed a (lv m) i (c m r) (d m r))+(∫ r in rr (i+1)..rr i, ∫ w, T i r w)≤ ∫ r in rr (i+1)..rr i, ∫ w, G i r w := by
  clear A B
  rw [← intervalIntegral.integral_finset_sum fun m _ => Continuous.intervalIntegrable (by unfold ed; fun_prop) _ _]
  --> ⊢ (∫ (x : ℝ) in rr (i + 1)..rr i, ∑ i_1, ed a (lv i_1) i (c i_1 x) (d i_1 x)) + … ≤ …
  refine ((II.of _ _ _ (by unfold ed; fun_prop)).add (.of _ _ _ (spC (cT i)))).le (.of _ _ _ (spC (cG i))) (rrA i.le_succ) fun r hr => ?_
  --> r : ℝ;  hr : r ∈ Set.Icc (rr (i + 1)) (rr i)
  --> ⊢ ∑ i_1, ed a (lv i_1) i (c i_1 r) (d i_1 r) + ∫ (w : ↑Sp), T i r w ≤ ∫ (w : ↑Sp), G i r w
  have g := gap2 (f:=fun x => u (r•x)) (by fun_prop)
  --> g : 6 * ((∫ (w : ↑Sp), u (r • ↑w) ^ 2) - ∑ m, (cf m fun x => u (r • ↑x)) ^ 2) + ∑ m, lam m * (cf m fun x => u (r • ↑x)) ^ 2 ≤ ∑ k, ∫ (w : ↑Sp), (fderiv ℝ (fun x => u (r • x)) ↑w) (tv k ↑w) ^ 2
  have e (x v) : fderiv ℝ (fun x => u (r•x)) x v=fderiv ℝ u (r•x) (r•v) := by
   erw [((s.differentiable (by simp) _).hasFDerivAt.comp x ((hasFDerivAt_id x).const_smul r)).fderiv]; /-> ⊢ (fderiv ℝ u ((r • id) x) ∘SL (r • ContinuousLinearMap.id ℝ Space)) v = (fderiv ℝ u (r • x)) (r • v) -/ simp
  simp only [e] at g
  --> g : … ≤ ∑ x, ∫ (w : ↑Sp), (fderiv ℝ u (r • ↑w)) (r • tv x ↑w) ^ 2
  have p := pyth2 (g:=fun w => u (r•w.1)) (by fun_prop)
  --> p : ∫ (w : ↑Sp), (u (r • ↑w) - ∑ m, (cf m fun w => u (r • ↑w)) * (YY m) w) ^ 2 = (∫ (w : ↑Sp), u (r • ↑w) ^ 2) - ∑ m, (cf m fun w => u (r • ↑w)) ^ 2
  have q := pyth2 (g:=fun w => fderiv ℝ u (r•w.1) w) (by fun_prop)
  --> q : ∫ (w : ↑Sp), ((fderiv ℝ u (r • ↑w)) ↑w - ∑ m, (cf m fun w => (fderiv ℝ u (r • ↑w)) ↑w) * (YY m) w) ^ 2 = (∫ (w : ↑Sp), (fderiv ℝ u (r • ↑w)) ↑w ^ 2) - ∑ m, (cf m fun w => (fderiv ℝ u (r • ↑w)) ↑w) ^ 2
  have l : rr (i+1)^2*(∫ w : Sp, fderiv ℝ u (r•w.1) w^2)+∑ k, ∫ w : Sp, fderiv ℝ u (r•w.1) (r•tv k w)^2≤ ∫ w : Sp, r^2*gr u (r•w.1) := by
   refine (((HI.of (spI (by fun_prop))).mul _).add (HI.sum _ fun k _ => .of (spI (by unfold tv; fun_prop)))).le (.of (spI (by fun_prop))) fun w => ?_
   --> w : ↑Sp
   --> ⊢ rr (i + 1) ^ 2 * (fderiv ℝ u (r • ↑w)) ↑w ^ 2 + ∑ i, (fderiv ℝ u (r • ↑w)) (r • tv i ↑w) ^ 2 ≤ r ^ 2 * gr u (r • ↑w)
   have := lagr u (r•w.1)
   --> this : ‖r • ↑w‖ ^ 2 * gr u (r • ↑w) = (fderiv ℝ u (r • ↑w)) (r • ↑w) ^ 2 + ∑ k, (fderiv ℝ u (r • ↑w)) (tv k (r • ↑w)) ^ 2
   have t (k) : tv k (r•w.1)=r•tv k w := by simp [tv,smul_sub,mul_smul]
   simp [t,norm_smul,mul_pow] at this ⊢; rw [this]; have := rr0 (i+1); gcongr; /-> this✝ : r ^ 2 * gr u (r • ↑w) = r ^ 2 * (fderiv ℝ u (r • ↑w)) ↑w ^ 2 + ∑ x, r ^ 2 * (fderiv ℝ u (r • ↑w)) (tv x ↑w) ^ 2;  this : 0 ≤ rr (i + 1)  ⊢ rr (i + 1) ≤ r -/ exact hr.1
  simp only [T,G,ed]; rw [integral_add (spI (by fun_prop)) (spI (by fun_prop)),integral_add (spI (by fun_prop)) (spI (by fun_prop))]
  --> ⊢ ∑ i_1, (ww a i * rr (i + 1) ^ 2 * d i_1 r ^ 2 + vl a (lv i_1) i * c i_1 r ^ 2) + ((∫ (a_1 : ↑Sp), ww a i * rr (i + 1) ^ 2 * ((fderiv ℝ u (r • ↑a_1)) ↑a_1 - ∑ m, d m r * (YY m) a_1) ^ 2) + ∫ (a_1 : ↑Sp), vl a 2 i * (u (r • ↑a_1) - ∑ m, c m r * (YY m) a_1) ^ 2) ≤ (∫ (a_1 : ↑Sp), ww a i * (r ^ 2 * gr u (r • ↑a_1))) + ∫ (a_1 : ↑Sp), vv a i * u (r • ↑a_1) ^ 2
  simp only [integral_const_mul,c,d] at l ⊢; rw [p,q]
  --> l : … ≤ r ^ 2 * ∫ (a : ↑Sp), gr u (r • ↑a)  ⊢ (long)
  have w0 : 0≤ ww a i := by unfold ww; /-> ⊢ 0 ≤ ↑(Wc 0 a (J i)) / 200000000 -/ positivity
  replace l := mul_le_mul_of_nonneg_left l w0; replace g := mul_le_mul_of_nonneg_left g w0
  --> l : ww a i * (… + …) ≤ ww a i * (r ^ 2 * ∫ (a : ↑Sp), gr u (r • ↑a))
  --> g : ww a i * (… + …) ≤ ww a i * …  ⊢ (long)
  simp only [Fin.sum_univ_four,vl,lam] at g ⊢; push_cast at g ⊢; linarith only [l,g]
 have := sum_le_sum (s:=Ic) fun i _ => C i
 --> this : ∑ i ∈ Ic, ((∑ m, ∫ (r : ℝ) in rr (i + 1)..rr i, ed a (lv m) i (c m r) (d m r)) + ∫ (r : ℝ) in rr (i + 1)..rr i, ∫ (w : ↑Sp), T i r w) ≤ ∑ i ∈ Ic, ∫ (r : ℝ) in rr (i + 1)..rr i, ∫ (w : ↑Sp), G i r w
 rw [sum_add_distrib] at this; simp only [(ffI _ _ _ cu).2]; simp only [c] at B this; exact B.trans (add_le_add ((le_add_of_nonneg_right A).trans this) le_rfl)
lemma coreI {u : Space → ℝ} (s : ContDiff ℝ (⊤:ℕ∞) u) (k : HasCompactSupport u) {e : ℝ} (he : 0≤ e) : ∃ E, HI (fun x => 4*e*gr u x-(if ‖x‖≤ e then 1 else 0)/‖x‖*u x^2) E ∧ 0≤ E := by
 have cu := s.continuous; have cd := s.continuous_fderiv (by simp)
 --> cu : Continuous u;  cd : Continuous (fderiv ℝ u)
 obtain ⟨R,R0,hR⟩ := k.exists_pos_le_norm
 --> R : ℝ;  R0 : 0 < R;  hR : ∀ (x : Space), R ≤ ‖x‖ → u x = 0
 have g : Integrable (gr u) := integrable_finset_sum _ fun i _ => sqI (pdc s i) (k.fderiv_apply ℝ _)
 have a := ((HI.of g).mul (4*e)).sub (shell le_rfl he (fun x => u x^2/‖x‖) (fun r w => r*u (r•w.1)^2) (by fun_prop) (fun r h w => by simp only [nrw h]; /-> r : ℝ;  h : 0 < r;  w : ↑Sp  ⊢ r ^ 2 * (u (r • ↑w) ^ 2 / r) = r * u (r • ↑w) ^ 2 -/ field_simp))
 --> a : HI (fun x => 4 * e * gr u x - if ‖x‖ ∈ Set.Ioc 0 e then u x ^ 2 / ‖x‖ else 0) ((4 * e * ∫ (x : Space), gr u x) - ∫ (r : ℝ) in 0..e, ∫ (w : ↑Sp), r * u (r • ↑w) ^ 2)
 have b := shell (b:=R+e) le_rfl (by positivity) (fun x => (u x^2+2*u x*fderiv ℝ u x x)/‖x‖^2) (fun r w => u (r•w.1)^2+2*r*u (r•w.1)*fderiv ℝ u (r•w.1) w) (by fun_prop) (fun r h w => by simp only [nrw h,map_smul,smul_eq_mul]; /-> r : ℝ;  h : 0 < r;  w : ↑Sp  ⊢ r ^ 2 * ((u (r • ↑w) ^ 2 + 2 * u (r • ↑w) * (r * (fderiv ℝ u (r • ↑w)) ↑w)) / r ^ 2) = u (r • ↑w) ^ 2 + 2 * r * u (r • ↑w) * (fderiv ℝ u (r • ↑w)) ↑w -/ field_simp)
 --> b : HI (fun x => if ‖x‖ ∈ Set.Ioc 0 (R + e) then (u x ^ 2 + 2 * u x * (fderiv ℝ u x) x) / ‖x‖ ^ 2 else 0) (∫ (r : ℝ) in 0..R + e, ∫ (w : ↑Sp), u (r • ↑w) ^ 2 + 2 * r * u (r • ↑w) * (fderiv ℝ u (r • ↑w)) ↑w)
 refine ⟨_,a.cg (fun x => ?_) rfl,((b.mul (-2*e)).cg (fun _ => rfl) ?_).le a fun x => ?_⟩
 --> x : Space  ⊢ (4 * e * gr u x - if ‖x‖ ∈ Set.Ioc 0 e then u x ^ 2 / ‖x‖ else 0) = …
 · by_cases h : x=0; /-> h : x = 0 -/ simp [h]
   --> h : ¬x = 0
   by_cases l : ‖x‖≤ e <;> simp [h,l]; /-> l : ‖x‖ ≤ e  ⊢ u x ^ 2 / ‖x‖ = ‖x‖⁻¹ * u x ^ 2 -/ ring
 --> ⊢ -2 * e * ∫ (r : ℝ) in 0..R + e, ∫ (w : ↑Sp), u (r • ↑w) ^ 2 + 2 * r * u (r • ↑w) * (fderiv ℝ u (r • ↑w)) ↑w = 0
 · rw [← (spS (by fun_prop) (by positivity)).2,integral_eq_zero_of_ae (.of_forall fun w => ?_),mul_zero]
   --> w : ↑Sp
   --> ⊢ ∫ (r : ℝ) in 0..R + e, u (r • ↑w) ^ 2 + 2 * r * u (r • ↑w) * (fderiv ℝ u (r • ↑w)) ↑w = 0 w
   refine (II.ftc (u:=fun r => r*u (r•w.1)^2) _ _ (fun r => ((hasDerivAt_id' r).fun_mul ((rayD s r w).fun_pow 2)).congr_deriv (by norm_num; ring)) (by fun_prop)).2.trans ?_
   --> ⊢ (R + e) * u ((R + e) • ↑w) ^ 2 - 0 * u (0 • ↑w) ^ 2 = 0 w
   simp [hR ((R+e)•w.1) (by rw [nrw (by positivity)]; /-> ⊢ R ≤ R + e -/ linarith)]
 --> x : Space
 --> ⊢ (-2 * e * if ‖x‖ ∈ Set.Ioc 0 (R + e) then (u x ^ 2 + 2 * u x * (fderiv ℝ u x) x) / ‖x‖ ^ 2 else 0) ≤ 4 * e * gr u x - if ‖x‖ ∈ Set.Ioc 0 e then u x ^ 2 / ‖x‖ else 0
 have := gr0 u x
 --> this : 0 ≤ gr u x
 by_cases h : ‖x‖∈Set.Ioc 0 (R+e); swap
 --> h : ‖x‖ ∉ Set.Ioc 0 (R + e)
 · rw [if_neg h,if_neg fun l => h ⟨l.1,by linarith [l.2]⟩,mul_zero,sub_zero]; /-> ⊢ 0 ≤ 4 * e * gr u x -/ positivity
 --> h : ‖x‖ ∈ Set.Ioc 0 (R + e)
 have p := h.1
 --> p : 0 < ‖x‖
 have l : u x^2/‖x‖^2≤ 2*((u x^2+2*u x*fderiv ℝ u x x)/‖x‖^2)+4*gr u x := by
  have : 0≤ ∑ k, fderiv ℝ u x (tv k x)^2 := by positivity
  field_simp; /-> ⊢ u x ^ 2 ≤ u x * 2 * (u x + 2 * (fderiv ℝ u x) x) + ‖x‖ ^ 2 * 4 * gr u x -/ nlinarith only [this,lagr u x,sq_nonneg (u x+2*fderiv ℝ u x x)]
 have m : (if ‖x‖∈Set.Ioc 0 e then u x^2/‖x‖ else 0)≤ e*(u x^2/‖x‖^2) := by
  split_ifs with t; swap; /-> t : ‖x‖ ∉ Set.Ioc 0 e  ⊢ 0 ≤ e * (u x ^ 2 / ‖x‖ ^ 2) -/ positivity
  --> t : ‖x‖ ∈ Set.Ioc 0 e  ⊢ u x ^ 2 / ‖x‖ ≤ e * (u x ^ 2 / ‖x‖ ^ 2)
  grw [← t.2]; apply le_of_eq; /-> ⊢ u x ^ 2 / ‖x‖ = ‖x‖ * (u x ^ 2 / ‖x‖ ^ 2) -/ field_simp
 rw [if_pos h]; /-> ⊢ -2 * e * (… / ‖x‖ ^ 2) ≤ … -/ linarith [mul_le_mul_of_nonneg_left l he]
lemma stB (c) (n : ℕ) : Bd fun r => st c r/r^n := by
 refine ⟨(stm c).div (by fun_prop),?_⟩
 --> ⊢ ∃ C, ∀ (x : ℝ), ‖(fun r => st c r / r ^ n) x‖ ≤ C
 obtain ⟨C,h⟩ := ((Set.finite_Iio 65534).image fun i => |c i|/rr (i+1)^n).bddAbove
 --> C : ℝ;  h : C ∈ upperBounds ((fun i => |c i| / rr (i + 1) ^ n) '' Set.Iio 65534)
 refine ⟨max C 0,fun r => ?_⟩
 --> r : ℝ  ⊢ ‖(fun r => st c r / r ^ n) r‖ ≤ max C 0
 rcases stC r with ⟨i,hi,b,e⟩|⟨_,e⟩ <;> simp only [e]; swap; /-> left✝ : r ≤ rr 65534 ∨ 6 < r;  e : ∀ (c : ℕ → ℝ), st c r = 0  ⊢ ‖0 / r ^ n‖ ≤ max C 0 -/ simp
 --> i : ℕ;  hi : i < 65534;  b : r ∈ Set.Ioc (rr (i + 1)) (rr i);  e : ∀ (c : ℕ → ℝ), st c r = c i
 --> ⊢ ‖c i / r ^ n‖ ≤ max C 0
 refine le_max_of_le_left (le_trans ?_ (h ⟨i,hi,rfl⟩)); have := rrP (i:=i+1) (by omega)
 --> this : 0 < rr (i + 1)  ⊢ ‖c i / r ^ n‖ ≤ (fun i => |c i| / rr (i + 1) ^ n) i
 simp only [norm_div,norm_pow,norm_eq_abs]; gcongr; /-> ⊢ rr (i + 1) ≤ |r| -/ exact b.1.le.trans (le_abs_self _)
lemma ffB (a m k) : Bd (ff a m k) := by
 refine ((stB _ 2).comp _ measurable_norm).mul ⟨(peS _).continuous.measurable.comp (by fun_prop),?_⟩
 --> ⊢ ∃ C, ∀ (x : Space), ‖(fun x => pe (Yp m) (‖x‖⁻¹ • x)) x‖ ≤ C
 obtain ⟨C,h⟩ := (isCompact_closedBall (0:Space) 1).exists_bound_of_continuousOn (peS (Yp m)).continuous.continuousOn
 --> C : ℝ;  h : ∀ x ∈ Metric.closedBall 0 1, ‖pe (Yp m) x‖ ≤ C
 exact ⟨C,fun x => h _ (by simp [norm_smul,inv_mul_le_one])⟩
lemma ffZ (a m k x) (h : 6<‖x‖) : ff a m k x=0 := by
 rcases stC ‖x‖ with ⟨i,hi,b,e⟩|⟨_,e⟩; swap; /-> left✝ : ‖x‖ ≤ rr 65534 ∨ 6 < ‖x‖;  e : ∀ (c : ℕ → ℝ), st c ‖x‖ = 0 -/ simp [ff,e]
 --> i : ℕ;  hi : i < 65534;  b : ‖x‖ ∈ Set.Ioc (rr (i + 1)) (rr i);  e : ∀ (c : ℕ → ℝ), st c ‖x‖ = c i
 linarith [b.2,rrA i.zero_le,show rr 0=6 by norm_num [rr]]
end
section
open Numerics
def v3 (f : ℕ → ℝ) : Space := !₂[f 0,f 1,f 2]
lemma v3d (f g) : ‖v3 f-v3 g‖^2=∑ k∈range 3, (f k-g k)^2 := by rw [nsq]; simp [v3,sum_range_succ]
def Rv (a) := v3 (R a)
lemma nucE (H : Facts) : nuclei=(List.range 36).map fun a => ((Z a:ℝ),Rv a) := by
 rw [List.map_congr_left (g:=fun a => ((tz a:ℝ),(!₂[((t0 a:ℝ)-32768)/1000,((t1 a:ℝ)-32768)/1000,((t2 a:ℝ)-32768)/1000]:Space))) (fun a h => by
  --> a : ℕ;  h : a ∈ List.range 36
  --> ⊢ (↑(Z a), Rv a) = (↑(tz a), !₂[(↑(t0 a) - 32768) / 1000, (↑(t1 a) - 32768) / 1000, (↑(t2 a) - 32768) / 1000])
  obtain ⟨a,b,c,d⟩ := H.1 a (List.mem_range.1 h); /-> h : a✝ ∈ List.range 36;  a : Z a✝ = tz a✝;  b : RN a✝ 0 = t0 a✝;  c : RN a✝ 1 = t1 a✝;  d : RN a✝ 2 = t2 a✝  ⊢ (↑(Z a✝), Rv a✝) = (↑(tz a✝), !₂[(↑(t0 a✝) - 32768) / 1000, (↑(t1 a✝) - 32768) / 1000, (↑(t2 a✝) - 32768) / 1000]) -/ simp only [Rv,v3,R,a,b,c,d])]
 --> ⊢ nuclei = List.map (fun a => (↑(tz a), !₂[(↑(t0 a) - 32768) / 1000, (↑(t1 a) - 32768) / 1000, (↑(t2 a) - 32768) / 1000])) (List.range 36)
 norm_num [nuclei,List.range_succ,tz,t0,t1,t2]
lemma lsum (n) (f : ℕ → ℝ) : ((List.range n).map f).sum=∑ i∈range n, f i := rfl
lemma repE (n) (f : ℕ → ℝ×Space) : nuclearRepulsion ((List.range n).map f)=∑ a∈range n, ∑ b∈range (n-1-a), (f a).1*(f (a+b+1)).1/‖(f a).2-(f (a+b+1)).2‖ := by
 induction n generalizing f with
 | zero => rfl
 | succ n ih =>
  rw [List.range_succ_eq_map,List.map_cons,nuclearRepulsion,sum_range_succ',add_comm]; simp only [List.map_map,ih,lsum]; congr 1
  · exact sum_congr rfl fun a _ => sum_congr (by congr 1; omega) fun b _ => by simp [add_right_comm a 1 b]
  · simp
def Vn (x : Space) := ∑ a∈range 36, (Z a:ℝ)/‖x-Rv a‖
lemma potE (H : Facts) {N} (u) (x : Fin N → Space) : (molecule N u nuclei).potential x=1/2*∑ i, ∑ j, 1/‖x j-x i‖-∑ i, Vn (x i)+Enn := by
 have : nuclearRepulsion nuclei=Enn := by rw [nucE H,repE]; /-> ⊢ ∑ a ∈ range 36, ∑ b ∈ range (36 - 1 - a), (↑(Z a), Rv a).1 * (↑(Z (a + b + 1)), Rv (a + b + 1)).1 / ‖(↑(Z a), Rv a).2 - (↑(Z (a + b + 1)), Rv (a + b + 1)).2‖ = Enn -/ simp only [Enn,RR,← v3d,sqrt_sq (norm_nonneg _),Rv]
 simp only [molecule,this,coulomb,sum_sub_distrib,pairs]; /-> ⊢ 1 / 2 * ∑ i, ∑ j, 1 / ‖x j - x i‖ - ∑ x_1, (List.map (fun n => n.1 / ‖x x_1 - n.2‖) nuclei).sum + Enn = … -/ simp only [nucE H,List.map_map,lsum,Vn,Function.comp]
def pr (p) (x : Space) := rexp (-al p*‖x-v3 (X p)‖^2)
lemma prS (p) : ContDiff ℝ (⊤:ℕ∞) (pr p) := (contDiff_const.mul ((contDiff_id.sub contDiff_const).norm_sq ℝ)).exp
lemma prD (p k x) : pd (pr p) k x= -2*al p*(x k-v3 (X p) k)*pr p x := by
 unfold pd pr; erw [((((hasFDerivAt_id x).sub_const (v3 (X p))).norm_sq.const_mul (-al p)).exp).fderiv]
 --> ⊢ (rexp (-al p * ‖id x - v3 (X p)‖ ^ 2) • -al p • 2 • (innerSL ℝ) (id x - v3 (X p)) ∘SL ContinuousLinearMap.id ℝ Space) (EuclideanSpace.single k 1) = … * rexp (-al p * ‖x - v3 (X p)‖ ^ 2)
 simp [EuclideanSpace.inner_single_right]; /-> ⊢ rexp (-(al p * ‖x - v3 (X p)‖ ^ 2)) * (al p * (2 * (x.ofLp k - (v3 (X p)).ofLp k))) = 2 * al p * (x.ofLp k - (v3 (X p)).ofLp k) * rexp (-(al p * ‖x - v3 (X p)‖ ^ 2)) -/ ring
local notation "Ip" => Finset.range 395
lemma alP (H : Facts) {p} (h : p∈Ip) : 0< al p ∧ 0< dd p := H.2.2.2.2.2.2.2.2.2.2.2.2.2.1 p (mem_range.1 h)
lemma pwP (H : Facts) {p r} (a : p∈Ip) (b : r∈Ip) : 0< pw p r := one_div_pos.2 (add_pos (alP H a).1 (alP H b).1)
lemma prP (H : Facts) {p r} (a : p∈Ip) (b : r∈Ip) (x) : pr p x*pr r x=ov p r*ga (pw p r) (x-v3 (pc p r)) := by
 rw [pr,pr,gprod (alP H a).1 (alP H b).1,v3d]; congr 3; ext k; /-> k : Fin 3  ⊢ ((1 / (al p + al r)) • (al p • v3 (X p) + al r • v3 (X r))).ofLp k = (v3 (pc p r)).ofLp k -/ fin_cases k <;> simp [v3,pc,pw,mul_add]
lemma prO (H : Facts) {p r} (a : p∈Ip) (b : r∈Ip) : HI (fun x => pr p x*pr r x) (ov p r) := (((gaI (pwP H a b)).sh _).mul _).cg (fun x => (prP H a b x).symm) (mul_one _)
lemma prT (H : Facts) {p r} (a : p∈Ip) (b : r∈Ip) : HI (ob 0 (pr p) (pr r)) (ov p r*(al p*al r*pw p r*(3-2*(al p*al r*pw p r)*XX p r))) := by
 refine (((gquad (pwP H a b) (v3 (pc p r)-v3 (X p)) (v3 (pc p r)-v3 (X r))).sh (v3 (pc p r))).mul (2*al p*al r*ov p r)).cg (fun x => ?_) ?_
 --> x : Space
 --> ⊢ 2 * al p * al r * ov p r * (inner ℝ (x - v3 (pc p r) + (v3 (pc p r) - v3 (X p))) (x - v3 (pc p r) + (v3 (pc p r) - v3 (X r))) * ga (pw p r) (x - v3 (pc p r))) = ob 0 (pr p) (pr r) x
 · trans 2*al p*al r*inner ℝ (x-v3 (X p)) (x-v3 (X r))*(pr p x*pr r x)
   --> ⊢ … = 2 * al p * al r * inner ℝ (x - v3 (X p)) (x - v3 (X r)) * (pr p x * pr r x)
   · simp only [prP H a b,sub_add_sub_cancel]; /-> ⊢ 2 * al p * al r * ov p r * (… * ga (pw p r) (x - v3 (pc p r))) = 2 * al p * al r * inner ℝ (x - v3 (X p)) (x - v3 (X r)) * (ov p r * ga (pw p r) (x - v3 (pc p r))) -/ ring
   --> ⊢ 2 * al p * al r * inner ℝ (x - v3 (X p)) (x - v3 (X r)) * (pr p x * pr r x) = ob 0 (pr p) (pr r) x
   · simp [ob,prD,PiLp.inner_apply,Fin.sum_univ_three]; ring
 --> ⊢ 2 * al p * al r * ov p r * (3 * pw p r / 2 + inner ℝ (v3 (pc p r) - v3 (X p)) (v3 (pc p r) - v3 (X r))) = ov p r * …
 have := (alP H a).1; have := (alP H b).1
 --> this✝ : 0 < al p;  this : 0 < al r
 simp [PiLp.inner_apply,Fin.sum_univ_three,v3,pc,pw,XX,sum_range_succ]; field_simp; ring
lemma prH (H : Facts) {p r} (a : p∈Ip) (b : r∈Ip) : HI (ob Vn (pr p) (pr r)) (hc p r) := by
 refine ((prT H a b).sub ((HI.sum (range 36) fun n _ => (conv1 (pwP H a b) (v3 (pc p r)) (Rv n)).mul (Z n)).mul (ov p r))).cg (fun x => ?_) ?_
 --> x : Space
 --> ⊢ ob 0 (pr p) (pr r) x - ov p r * ∑ i ∈ range 36, ↑(Z i) * (ga (pw p r) (x - v3 (pc p r)) * (1 / ‖x - Rv i‖)) = ob Vn (pr p) (pr r) x
 · simp only [ob,Pi.zero_apply,zero_mul,sub_zero,prP H a b,Vn,mul_sum,sum_mul]; congr 1; /-> ⊢ ∑ i ∈ range 36, ov p r * (↑(Z i) * …) = ∑ i ∈ range 36, ↑(Z i) / ‖x - Rv i‖ * (ov p r * ga (pw p r) (x - v3 (pc p r))) -/ exact sum_congr rfl fun _ _ => by ring
 --> ⊢ ov p r * (al p * al r * pw p r * (3 - 2 * (al p * al r * pw p r) * XX p r)) - ov p r * ∑ i ∈ range 36, ↑(Z i) * K (pw p r) (‖v3 (pc p r) - Rv i‖ ^ 2) = hc p r
 · simp only [hc,KnK (pwP H a b),Rv,v3d]; /-> ⊢ … - ov p r * ∑ x ∈ range 36, ↑(Z x) * K (pw p r) (∑ k ∈ range 3, (pc p r k - R x k) ^ 2) = ov p r * (al p * al r * pw p r * (3 - 2 * (al p * al r * pw p r) * XX p r) - ∑ x ∈ range 36, ↑(Z x) * K (pw p r) (∑ k ∈ range 3, (pc p r k - R x k) ^ 2)) -/ ring
def orb (c : ℕ → ℝ) (x) := ∑ p∈Ip, c p*pr p x
def bi (c d : ℕ → ℝ) (m : ℕ → ℕ → ℝ) := ∑ p∈Ip, ∑ r∈Ip, c p*d r*m p r
lemma HI.bi {α} [MeasureSpace α] (c d) {f : ℕ → ℕ → α → ℝ} {m : ℕ → ℕ → ℝ} (h : ∀ p∈Ip, ∀ r∈Ip, HI (f p r) (m p r)) : HI (fun x => bi c d fun p r => f p r x) (bi c d m) := HI.sum _ fun p a => HI.sum _ fun r b => (h p a r b).mul _
lemma orb2 (c d x t) : orb c x*orb d x*t=bi c d fun p r => pr p x*pr r x*t := by
 rw [orb,orb,sum_mul_sum]; simp only [sum_mul,bi]; /-> ⊢ ∑ x_1 ∈ Ip, ∑ i ∈ Ip, c x_1 * pr x_1 x * (d i * pr i x) * t = ∑ x_1 ∈ Ip, ∑ x_2 ∈ Ip, c x_1 * d x_2 * (pr x_1 x * pr x_2 x * t) -/ exact sum_congr rfl fun _ _ => sum_congr rfl fun _ _ => by ring
lemma orbO (H : Facts) (c d) : HI (fun x => orb c x*orb d x) (bi c d ov) := (HI.bi c d fun _ a _ b => prO H a b).cg (fun x => by simpa using (orb2 c d x 1).symm) rfl
lemma orbB (V c d x) : (bi c d fun p r => ob V (pr p) (pr r) x)=ob V (orb c) (orb d) x := by
 have e (c k) : pd (orb c) k x=∑ p∈Ip, c p*pd (pr p) k x := by
  unfold pd orb; rw [(HasFDerivAt.fun_sum (u:=Ip) fun p _ => ((prS p).differentiable (by simp) x).hasFDerivAt.const_mul (c p)).fderiv]; /-> ⊢ (∑ i ∈ Ip, c i • fderiv ℝ (pr i) x) (EuclideanSpace.single k 1) = ∑ p ∈ Ip, c p * (fderiv ℝ (pr p) x) (EuclideanSpace.single k 1) -/ simp
 simp only [ob,e,orb,bi,Fin.sum_univ_three,sum_mul_sum]
 simp only [mul_sum,sum_div,← sum_add_distrib,← sum_sub_distrib]
 exact sum_congr rfl fun _ _ => sum_congr rfl fun _ _ => by ring
def eri (p r s t) := ov p r*ov s t*K (pw p r+pw s t) (‖v3 (pc p r)-v3 (pc s t)‖^2)
def JJ (a b c d) := bi a b fun p r => bi c d (eri p r)
lemma orbJ (H : Facts) (a b c d) : HI (fun x : Space×Space => orb a x.1*orb b x.1*(orb c x.2*orb d x.2*(1/‖x.2-x.1‖))) (JJ a b c d) := by
 have m (t : ℝ) (f) : t*bi c d f=bi c d fun p r => t*f p r := by simp only [bi,mul_sum,mul_left_comm t]
 refine HI.cg (f:=fun x : Space×Space => bi a b fun p r => bi c d fun s t => pr p x.1*pr r x.1*(pr s x.2*pr t x.2*(1/‖x.2-x.1‖))) ?_ (fun x => by rw [orb2 a b,orb2 c d]; simp only [m]) rfl
 --> ⊢ HI (fun x => bi a b fun p r => bi c d fun s t => pr p x.1 * pr r x.1 * (pr s x.2 * pr t x.2 * (1 / ‖x.2 - x.1‖))) (JJ a b c d)
 refine HI.bi (α:=Space×Space) a b fun p a r b => HI.bi (α:=Space×Space) c d fun s c t d => ?_
 --> m : ∀ (t : ℝ) (f : ℕ → ℕ → ℝ), t * bi c✝ d✝ f = bi c✝ d✝ fun p r => t * f p r;  p : ℕ;  a : p ∈ Ip
 --> r : ℕ;  b : r ∈ Ip;  s : ℕ;  c : s ∈ Ip;  t : ℕ;  d : t ∈ Ip
 --> ⊢ HI (fun x => pr p x.1 * pr r x.1 * (pr s x.2 * pr t x.2 * (1 / ‖x.2 - x.1‖))) (eri p r s t)
 exact ((conv2 (pwP H a b) (pwP H c d) (v3 (pc p r)) (v3 (pc s t))).mul (ov p r*ov s t)).cg (fun x => by rw [prP H a b,prP H c d]; ring) rfl
lemma pwS (p r) : pw p r=pw r p := by simp [pw,add_comm]
lemma pcS (p r) : pc p r=pc r p := by ext; /-> ⊢ pc p r x✝ = pc r p x✝ -/ simp [pc,pwS p r,add_comm]
lemma ovS (p r) : ov p r=ov r p := by simp only [ov,pwS p r,XX,← v3d,norm_sub_rev (v3 (X p)),mul_comm (al p)]
lemma DSy (p r) : D p r=D r p := by simp [D,mul_comm]
lemma biS (c d) : bi c d ov=bi d c ov := by rw [bi,sum_comm]; /-> ⊢ ∑ y ∈ Ip, ∑ x ∈ Ip, c x * d y * ov x y = bi d c ov -/ exact sum_congr rfl fun _ _ => sum_congr rfl fun _ _ => by rw [ovS]; /-> x✝³ : ℕ;  x✝² : x✝³ ∈ Ip;  x✝¹ : ℕ;  x✝ : x✝¹ ∈ Ip  ⊢ c x✝¹ * d x✝³ * ov x✝³ x✝¹ = d x✝³ * c x✝¹ * ov x✝³ x✝¹ -/ ring
lemma coO (H : Facts) {i j} (a : i<74) (b : j<74) : bi (co i) (co j) ov=if i=j then 1 else 0 := by
 have P := H.2.2.2.2.2.2.2.2.2.2.2.2.2.2.1
 --> P : ∀ i < 74, 0 < gn i
 have e (c : ℕ → ℝ) (i) : ∑ r∈Ip, c r*SC i r=bi c (C · i) ov := by
  simp only [SC,bi,mul_sum]; /-> ⊢ ∑ r ∈ Ip, ∑ i_1 ∈ Ip, c r * (ov r i_1 * C i_1 i) = ∑ x ∈ Ip, ∑ x_1 ∈ Ip, c x * C x_1 i * ov x x_1 -/ exact sum_congr rfl fun _ _ => sum_congr rfl fun _ _ => by ring
 have L (c d : ℕ → ℝ) : bi c d ov=∑ r∈Ip, d r*∑ p∈Ip, c p*ov p r := by
  rw [bi,sum_comm]; simp only [mul_sum]; /-> ⊢ ∑ y ∈ Ip, ∑ x ∈ Ip, c x * d y * ov x y = ∑ x ∈ Ip, ∑ i ∈ Ip, d x * (c i * ov i x) -/ exact sum_congr rfl fun _ _ => sum_congr rfl fun _ _ => by ring
 have r (c i) (hi : i<74) : bi c (GS i) ov=bi c (C · i) ov-∑ j∈range i, bi (GS j) (C · i) ov/gn j*bi c (GS j) ov := by
  have g (p) : GS i p=C p i-∑ j∈range i, bi (GS j) (C · i) ov/gn j*GS j p := by
   rw [GS,G2,if_neg (by omega),Nat.add_sub_cancel]; congr 1; refine sum_congr rfl fun j h => ?_
   --> b : j✝ < 74;  h : j ∈ range i
   --> ⊢ (if j < i ∧ j < p + 74 then G2 i j * G2 j (p + 74) else 0) = bi (GS j) (fun x => C x i) ov / gn j * GS j p
   rw [mem_range] at h; rw [if_pos (by omega),G2.eq_1 i j,if_pos (by omega),if_pos h,← e]; /-> h : j < i  ⊢ ((∑ r ∈ Ip, G2 j (r + 74) * SC i r) / ∑ r ∈ Ip, G2 j (r + 74) * SC j r) * G2 j (p + 74) = (∑ r ∈ Ip, GS j r * SC i r) / gn j * GS j p -/ simp only [gn,GS]
  obtain ⟨w,hw⟩ : ∃ w : ℕ → ℝ, ∀ d, bi c d ov=∑ r∈Ip, d r*w r := ⟨_,L c⟩
  simp only [hw,g,sub_mul,sum_sub_distrib,sum_mul,mul_sum,mul_assoc]; /-> ⊢ ∑ x ∈ Ip, C x i * w x - ∑ x ∈ Ip, ∑ x_1 ∈ range i, bi (GS x_1) (fun x => C x i) ov / gn x_1 * (GS x_1 x * w x) = ∑ r ∈ Ip, C r i * w r - ∑ x ∈ range i, ∑ i_1 ∈ Ip, bi (GS x) (fun x => C x i) ov / gn x * (GS x i_1 * w i_1) -/ rw [sum_comm]
 have o (i) : i<74 → ∀ j< i, bi (GS j) (GS i) ov=0 := by
  induction i using Nat.strong_induction_on with | _ i ih => ?_
  --> ih : ∀ m < i, m < 74 → ∀ j < m, bi (GS j) (GS m) ov = 0
  intro a j h
  --> b : j✝ < 74;  a : i < 74;  h : j < i
  have n : bi (GS j) (GS j) ov=gn j := by
   rw [r _ _ (by omega),sum_eq_zero fun k hk => by rw [biS (GS j),ih j h (by omega) k (mem_range.1 hk),mul_zero],gn,e,sub_zero]
  rw [r _ _ (by omega),sum_eq_single_of_mem j (mem_range.2 h),n,div_mul_cancel₀ _ (P j (by omega)).ne',sub_self]
  --> ⊢ ∀ b ∈ range i, b ≠ j → bi (GS b) (fun x => C x i) ov / gn b * bi (GS j) (GS b) ov = 0
  intro k hk c; rw [mem_range] at hk; rcases c.lt_or_gt with c|c
  --> k : ℕ;  hk : k < i;  c✝ : k ≠ j;  c : k < j
  --> ⊢ bi (GS k) (fun x => C x i) ov / gn k * bi (GS j) (GS k) ov = 0
  · rw [biS (GS j),ih j h (by omega) k c,mul_zero]
  --> k : ℕ;  hk : k < i;  c✝ : k ≠ j;  c : j < k
  --> ⊢ bi (GS k) (fun x => C x i) ov / gn k * bi (GS j) (GS k) ov = 0
  · rw [ih k hk (by omega) j c,mul_zero]
 have s : bi (co i) (co j) ov=bi (GS i) (GS j) ov/(√(gn i)*√(gn j)) := by
  simp only [bi,co,sum_div]; /-> ⊢ ∑ p ∈ Ip, ∑ r ∈ Ip, GS i p / √(gn i) * (GS j r / √(gn j)) * ov p r = ∑ x ∈ Ip, ∑ i_1 ∈ Ip, GS i x * GS j i_1 * ov x i_1 / (√(gn i) * √(gn j)) -/ exact sum_congr rfl fun _ _ => sum_congr rfl fun _ _ => by ring
 rw [s]; rcases lt_trichotomy i j with h|rfl|h
 --> h : i < j  ⊢ bi (GS i) (GS j) ov / (√(gn i) * √(gn j)) = if i = j then 1 else 0
 · simp [o j b i h,h.ne]
 --> b : i < 74;  s : bi (co i) (co i) ov = bi (GS i) (GS i) ov / (√(gn i) * √(gn i))
 --> ⊢ bi (GS i) (GS i) ov / (√(gn i) * √(gn i)) = if i = i then 1 else 0
 · rw [r _ _ (by omega),sum_eq_zero fun k hk => by rw [biS (GS i),o i a k (mem_range.1 hk),mul_zero],← e,sub_zero,mul_self_sqrt (P i a).le,if_pos rfl]; /-> ⊢ (∑ r ∈ Ip, GS i r * SC i r) / gn i = 1 -/ exact div_self (P i a).ne'
 --> h : j < i  ⊢ bi (GS i) (GS j) ov / (√(gn i) * √(gn j)) = if i = j then 1 else 0
 · rw [biS]; /-> ⊢ bi (GS j) (GS i) ov / (√(gn i) * √(gn j)) = if i = j then 1 else 0 -/ simp [o i a j h,h.ne']
lemma tri (n) (f : ℕ → ℕ → ℝ) (h : ∀ p r, f p r=f r p) : ∑ p∈range n, ∑ r∈range n, f p r=∑ p∈range n, ∑ r∈range (p+1), (mu p r:ℝ)*f p r := by
 induction n with
 | zero => simp
 | succ n ih =>
  rw [sum_range_succ,sum_range_succ (fun p => ∑ r∈range (p+1), _),← ih]
  have : ∑ r∈range n, (mu n r:ℝ)*f n r=2*∑ r∈range n, f n r := by rw [mul_sum]; exact sum_congr rfl fun r k => by simp [mu,(mem_range.1 k).ne']
  simp only [sum_range_succ,sum_add_distrib,this,h _ n]; simp [mu]; ring
def S4 (f : ℕ → ℕ → ℕ → ℕ → ℝ) := ∑ p∈Ip, ∑ r∈Ip, ∑ s∈Ip, ∑ t∈Ip, f p r s t
lemma tri4 (f : ℕ → ℕ → ℕ → ℕ → ℝ) (a : ∀ p r s t, f p r s t=f p r t s) (b : ∀ p r s t, f p r s t=f s t p r) : S4 f=∑ p∈Ip, ∑ s∈range (p+1), (mu p s:ℝ)*∑ r∈range (p+1), (mu p r:ℝ)*∑ t∈range (s+1), (mu s t:ℝ)*f p r s t := by
 rw [← tri,S4,tri]
 --> ⊢ ∑ p ∈ Ip, ∑ r ∈ range (p + 1), ↑(mu p r) * ∑ s ∈ Ip, ∑ t ∈ Ip, f p r s t = ∑ p ∈ Ip, ∑ r ∈ Ip, ∑ r_1 ∈ range (p + 1), ↑(mu p r_1) * ∑ t ∈ range (r + 1), ↑(mu r t) * f p r_1 r t
 · refine sum_congr rfl fun p _ => ?_
   --> p : ℕ;  x✝ : p ∈ Ip
   --> ⊢ ∑ r ∈ range (p + 1), ↑(mu p r) * ∑ s ∈ Ip, ∑ t ∈ Ip, f p r s t = ∑ r ∈ Ip, ∑ r_1 ∈ range (p + 1), ↑(mu p r_1) * ∑ t ∈ range (r + 1), ↑(mu r t) * f p r_1 r t
   rw [sum_comm]; /-> ⊢ … = ∑ y ∈ range (p + 1), ∑ x ∈ Ip, ↑(mu p y) * ∑ t ∈ range (x + 1), ↑(mu x t) * f p y x t -/ exact sum_congr rfl fun r _ => by rw [tri _ _ (a p r),mul_sum]
 --> ⊢ ∀ (p r : ℕ), ∑ s ∈ Ip, ∑ t ∈ Ip, f p r s t = ∑ s ∈ Ip, ∑ t ∈ Ip, f r p s t
 · exact fun p r => sum_congr rfl fun _ _ => sum_congr rfl fun _ _ => by rw [b,a,b]
 --> ⊢ ∀ (p r : ℕ), ∑ r_1 ∈ range (p + 1), ↑(mu p r_1) * ∑ t ∈ range (r + 1), ↑(mu r t) * f p r_1 r t = ∑ r_1 ∈ range (r + 1), ↑(mu r r_1) * ∑ t ∈ range (p + 1), ↑(mu p t) * f r r_1 p t
 · intro p s; simp only [mul_sum]; rw [sum_comm]; /-> p s : ℕ  ⊢ ∑ y ∈ range (s + 1), ∑ x ∈ range (p + 1), ↑(mu p x) * (↑(mu s y) * f p x s y) = ∑ x ∈ range (s + 1), ∑ i ∈ range (p + 1), ↑(mu s x) * (↑(mu p i) * f s x p i) -/ exact sum_congr rfl fun _ _ => sum_congr rfl fun _ _ => by rw [b]; /-> x✝² : x✝³ ∈ range (s + 1);  x✝ : x✝¹ ∈ range (p + 1)  ⊢ ↑(mu p x✝¹) * (↑(mu s x✝³) * f s x✝³ p x✝¹) = ↑(mu s x✝³) * (↑(mu p x✝¹) * f s x✝³ p x✝¹) -/ ring
lemma twoE (H : Facts) : ∑ i∈range 74, ∑ j∈range 74, (2*JJ (co i) (co i) (co j) (co j)-JJ (co i) (co j) (co j) (co i))≤ 3*∑ p∈Ip, ∑ s∈range (p+1), (mu p s:ℝ)*row p s := by
 have a (p r s t) : eri p r s t=eri p r t s := by simp only [eri,ovS s t,pwS s t,pcS s t]
 have b (p r s t) : eri p r s t=eri s t p r := by rw [eri,eri,add_comm,norm_sub_rev]; /-> ⊢ ov p r * ov s t * K (pw s t + pw p r) (‖v3 (pc s t) - v3 (pc p r)‖ ^ 2) = ov s t * ov p r * K (pw s t + pw p r) (‖v3 (pc s t) - v3 (pc p r)‖ ^ 2) -/ ring
 have j (a b c d) : JJ a b c d=S4 fun p r s t => a p*b r*(c s*d t*eri p r s t) := by simp only [JJ,bi,S4,mul_sum]
 have m (c f) : c*S4 f=S4 fun p r s t => c*f p r s t := by simp only [S4,mul_sum]
 have d (f g) : S4 f-S4 g=S4 fun p r s t => f p r s t-g p r s t := by simp only [S4,sum_sub_distrib]
 have u (f : ℕ → ℕ → ℕ → ℕ → ℕ → ℝ) : ∑ i∈range 74, S4 (f i)=S4 fun p r s t => ∑ i∈range 74, f i p r s t := by simp only [S4,sum_comm (s:=range 74) (t:=Ip)]
 let f p r s t := (4*(D p r*D s t)-D p s*D r t-D p t*D r s)/6*eri p r s t
 have x : (S4 fun p r s t => D p t*D r s*eri p r s t/2)-(S4 fun p r s t => D p s*D r t*eri p r s t/2)=0 := by
  rw [sub_eq_zero]; unfold S4; refine sum_congr rfl fun p _ => sum_congr rfl fun r _ => ?_
  --> p : ℕ;  x✝¹ : p ∈ Ip;  r : ℕ;  x✝ : r ∈ Ip
  --> ⊢ ∑ s ∈ Ip, ∑ t ∈ Ip, (fun p r s t => D p t * D r s * eri p r s t / 2) p r s t = ∑ s ∈ Ip, ∑ t ∈ Ip, (fun p r s t => D p s * D r t * eri p r s t / 2) p r s t
  rw [sum_comm]; /-> ⊢ ∑ y ∈ Ip, ∑ x ∈ Ip, … p r x y = … -/ exact sum_congr rfl fun s _ => sum_congr rfl fun t _ => by simp only [a p r s t]
 trans 3*S4 f
 --> ⊢ … ≤ 3 * S4 f
 · rw [← sub_zero (3*S4 f),← x]; simp only [j,m,d,u]; refine (congrArg S4 ?_).le; ext p r s t
   --> p r s t : ℕ
   --> ⊢ ∑ i ∈ range 74, ∑ i_1 ∈ range 74, (2 * (co i p * co i r * (co i_1 s * co i_1 t * eri p r s t)) - co i p * co i_1 r * (co i_1 s * co i t * eri p r s t)) = 3 * f p r s t - (D p t * D r s * eri p r s t / 2 - D p s * D r t * eri p r s t / 2)
   trans 2*eri p r s t*(D p r*D s t)-eri p r s t*(D p t*D r s)
   --> ⊢ … = 2 * eri p r s t * (D p r * D s t) - eri p r s t * (D p t * D r s)
   · simp only [D,sum_mul_sum]; simp only [mul_sum,← sum_sub_distrib]; /-> ⊢ … = ∑ x ∈ range 74, ∑ x_1 ∈ range 74, (2 * eri p r s t * (co x p * co x r * (co x_1 s * co x_1 t)) - eri p r s t * (co x p * co x t * (co x_1 r * co x_1 s))) -/ exact sum_congr rfl fun _ _ => sum_congr rfl fun _ _ => by ring
   --> ⊢ 2 * eri p r s t * (D p r * D s t) - eri p r s t * (D p t * D r s) = …
   · simp only [f]; /-> ⊢ … = 3 * ((4 * (D p r * D s t) - D p s * D r t - D p t * D r s) / 6 * eri p r s t) - … -/ ring
 --> ⊢ 3 * S4 f ≤ 3 * ∑ p ∈ Ip, ∑ s ∈ range (p + 1), ↑(mu p s) * row p s
 rw [tri4 f (fun p r s t => by simp only [f,a p r s t,DSy s t]; ring) (fun p r s t => by simp only [f,b p r s t,DSy p s,DSy r t,DSy p t,DSy r s]; /-> p r s t : ℕ  ⊢ (4 * (D p r * D s t) - D s p * D t r - D t p * D s r) / 6 * eri s t p r = (4 * (D s t * D p r) - D s p * D t r - D s r * D t p) / 6 * eri s t p r -/ ring)]
 --> ⊢ 3 * ∑ p ∈ Ip, ∑ s ∈ range (p + 1), ↑(mu p s) * ∑ r ∈ range (p + 1), ↑(mu p r) * ∑ t ∈ range (s + 1), ↑(mu s t) * f p r s t ≤ …
 unfold row; gcongr with p hp s hs
 --> p : ℕ;  hp : p ∈ Ip;  s : ℕ;  hs : s ∈ range (p + 1)
 --> ⊢ … ≤ if s < p + 1 then ∑ r ∈ range (p + 1), ↑(mu p r) * ∑ t ∈ range (s + 1), ↑(mu s t) * tb p r s t else 0
 rw [if_pos (mem_range.1 hs)]; gcongr with r hr t ht
 --> r : ℕ;  hr : r ∈ range (p + 1);  t : ℕ;  ht : t ∈ range (s + 1)  ⊢ f p r s t ≤ tb p r s t
 replace hs : s∈Ip := by simp only [mem_range] at hp hs ⊢; /-> hp : p < 395;  hs : s < p + 1  ⊢ s < 395 -/ omega
 replace hr : r∈Ip := by simp only [mem_range] at hp hr ⊢; /-> hp : p < 395;  hr : r < p + 1  ⊢ r < 395 -/ omega
 replace ht : t∈Ip := by simp only [mem_range] at ht hs ⊢; /-> ht : t < s + 1;  hs : s < 395  ⊢ t < 395 -/ omega
 have A := pwP H hp hr; have B := pwP H hs ht
 --> A : 0 < pw p r;  B : 0 < pw s t
 unfold tb; dsimp only; split_ifs; swap
 --> h✝ : ¬eb p r * eb s t < thr  ⊢ f p r s t ≤ tm p r s t
 · simp only [f,tm,eri,KnK (add_pos A B),v3d,le_refl]
 --> h✝ : eb p r * eb s t < thr  ⊢ f p r s t ≤ eb p r * eb s t
 have := (alP H hp).2; have := (alP H hr).2; have := (alP H hs).2; have := (alP H ht).2
 --> this✝² : 0 < dd p;  this✝¹ : 0 < dd r;  this✝ : 0 < dd s;  this : 0 < dd t
 have z {p r s t} (a : p∈Ip) (b : r∈Ip) (c : s∈Ip) (d : t∈Ip) : |D p r*D s t|≤ dd p*dd r*(dd s*dd t) := by
  rw [mem_range] at a b c d; have h := H.2.2.2.2.2.2.2.2.2.2.2.2.2.2.2.1
  --> a : p < 395;  b : r < 395;  c : s < 395;  d : t < 395
  --> h : ∀ p < 395, ∀ r < 395, |D p r| ≤ dd p * dd r
  rw [abs_mul]; /-> ⊢ |D p r| * |D s t| ≤ dd p * dd r * (dd s * dd t) -/ exact mul_le_mul (h p a r b) (h s c t d) (abs_nonneg _) ((abs_nonneg _).trans (h p a r b))
 have y : (4*(D p r*D s t)-D p s*D r t-D p t*D r s)/6≤ dd p*dd r*dd s*dd t := by
  linarith only [(abs_le.1 (z hp hr hs ht)).2,(abs_le.1 (z hp hs hr ht)).1,(abs_le.1 (z hp ht hr hs)).1]
 have k : K (pw p r+pw s t) (‖v3 (pc p r)-v3 (pc s t)‖^2)≤ max 1 (K (pw p r) 0)*max 1 (K (pw s t) 0) :=
  (((Kd _ (sq_nonneg _)).trans (Ka A (by linarith) _)).trans (le_max_right 1 _)).trans (le_mul_of_one_le_right (by positivity) (le_max_left _ _))
 have o : 0≤ ov p r*ov s t := by unfold ov; /-> ⊢ 0 ≤ √(π * pw p r) ^ 3 * rexp (-(al p * al r * pw p r * XX p r)) * (√(π * pw s t) ^ 3 * rexp (-(al s * al t * pw s t * XX s t))) -/ positivity
 refine (mul_le_mul y (mul_le_mul_of_nonneg_left k o) (mul_nonneg o (K0 _ _)) (by positivity)).trans_eq ?_
 --> ⊢ dd p * dd r * dd s * dd t * (ov p r * ov s t * (max 1 (K (pw p r) 0) * max 1 (K (pw s t) 0))) = eb p r * eb s t
 simp only [eb,KnK A,KnK B]; /-> ⊢ … = dd p * dd r * ov p r * max 1 (K (pw p r) 0) * (dd s * dd t * ov s t * max 1 (K (pw s t) 0)) -/ ring
lemma upper (H : Facts) {U} (h : Enn+2*(∑ p∈Ip, ∑ r∈Ip, D p r*hc p r)+3*∑ p∈Ip, ∑ s∈range (p+1), (mu p s:ℝ)*row p s<U) : ∃ f, (molecule 148 74 nuclei).IsState f ∧ (molecule 148 74 nuclei).energy f<U := by
 let c (i : Fin 148) := co (i.1%74)
 obtain ⟨ψ,n,hn,sm,pa,ki,no,en⟩ := slater 74 (fun i => orb (c i)) Vn (fun i => ContDiff.sum fun p _ => contDiff_const.mul (prS p)) (fun a b => bi (c a) (c b) ov) (fun a b => bi (c a) (c b) hc) (fun a b d e => JJ (c a) (c b) (c d) (c e)) (fun _ _ => orbO H _ _)
  (fun a b h => (coO H (Nat.mod_lt _ (by simp)) (Nat.mod_lt _ (by simp))).trans (if_congr (by omega) rfl rfl))
  (fun _ _ => (HI.bi _ _ fun _ a _ b => prH H a b).cg (orbB _ _ _) rfl) (fun _ _ => ((HI.bi _ _ fun _ a _ b => prT H a b).cg (orbB _ _ _) rfl).1) (fun _ _ _ _ => orbJ H _ _ _ _)
 --> ψ : (Fin 148 → Space) → ℝ;  n : ℝ;  hn : 0 < n;  sm : ContDiff ℝ (↑⊤) ψ;  pa : Pauli 74 ψ
 --> ki : Integrable (kinetic (fun x => 1) ψ) volume;  no : HI (fun x => ψ x ^ 2) n
 --> en : HI (fun x => kinetic (fun x => 1) ψ x + (1 / 2 * ∑ i, ∑ j, 1 / ‖x j - x i‖ - ∑ i, Vn (x i)) * ψ x ^ 2) (n * (∑ i, bi (c i) (c i) hc + 1 / 2 * ∑ i, ∑ j, (JJ (c i) (c i) (c j) (c j) - if ↑i < 74 ↔ ↑j < 74 then JJ (c i) (c j) (c j) (c i) else 0)))
 have e := en.add (no.mul Enn); rw [mul_comm Enn n,← mul_add] at e
 --> e : HI (fun x => kinetic (fun x => 1) ψ x + (1 / 2 * ∑ i, ∑ j, 1 / ‖x j - x i‖ - ∑ i, Vn (x i)) * ψ x ^ 2 + Enn * ψ x ^ 2) (n * (∑ i, bi (c i) (c i) hc + 1 / 2 * ∑ i, ∑ j, (JJ (c i) (c i) (c j) (c j) - if ↑i < 74 ↔ ↑j < 74 then JJ (c i) (c j) (c j) (c i) else 0) + Enn))
 refine cutoff 74 nuclei ψ n _ U hn sm pa no ki (e.cg (fun x => by rw [potE H]; ring) rfl) ?_
 --> ⊢ ∑ i, bi (c i) (c i) hc + 1 / 2 * ∑ i, ∑ j, (JJ (c i) (c i) (c j) (c j) - if ↑i < 74 ↔ ↑j < 74 then JJ (c i) (c j) (c j) (c i) else 0) + Enn < U
 have s (f : Fin 148 → ℝ) : ∑ i, f i=∑ i : Fin 74, f (Fin.castAdd 74 i)+∑ i : Fin 74, f (Fin.natAdd 74 i) := Fin.sum_univ_add (a:=74) (b:=74) f
 have c1 (i : Fin 74) : c (Fin.castAdd 74 i)=co i := congrArg co (Nat.mod_eq_of_lt i.2)
 have c2 (i : Fin 74) : c (Fin.natAdd 74 i)=co i := congrArg co (by show (74+i.1)%74=_; /-> i : Fin 74  ⊢ (74 + ↑i) % 74 = ↑i -/ omega)
 have o : ∑ i∈range 74, bi (co i) (co i) hc=∑ p∈Ip, ∑ r∈Ip, D p r*hc p r := by simp only [bi,D,sum_mul,sum_comm (s:=range 74) (t:=Ip)]
 have t := twoE H
 --> t : ∑ i ∈ range 74, ∑ j ∈ range 74, (2 * JJ (co i) (co i) (co j) (co j) - JJ (co i) (co j) (co j) (co i)) ≤ 3 * ∑ p ∈ Ip, ∑ s ∈ range (p + 1), ↑(mu p s) * row p s
 simp only [sum_range (n:=74),sum_sub_distrib,← mul_sum] at o t
 --> o : ∑ i, bi (co ↑i) (co ↑i) hc = ∑ p ∈ Ip, ∑ r ∈ Ip, D p r * hc p r
 --> t : 2 * ∑ i, ∑ i_1, JJ (co ↑i) (co ↑i) (co ↑i_1) (co ↑i_1) - ∑ x, ∑ x_1, JJ (co ↑x) (co ↑x_1) (co ↑x_1) (co ↑x) ≤ …
 simp only [s,c1,c2,Fin.val_castAdd,Fin.val_natAdd,Fin.is_lt,show ∀ k : ℕ, ¬74+k<74 by omega,iff_true,iff_false,not_true,not_false_iff,if_true,if_false,sum_add_distrib,sum_sub_distrib,sum_const_zero]
 --> ⊢ ∑ x, bi (co ↑x) (co ↑x) hc + ∑ x, bi (co ↑x) (co ↑x) hc + 1 / 2 * (∑ x, ∑ x_1, JJ (co ↑x) (co ↑x) (co ↑x_1) (co ↑x_1) - ∑ x, ∑ x_1, JJ (co ↑x) (co ↑x_1) (co ↑x_1) (co ↑x) + (∑ x, ∑ x_1, JJ (co ↑x) (co ↑x) (co ↑x_1) (co ↑x_1) - 0) + (∑ x, ∑ x_1, JJ (co ↑x) (co ↑x) (co ↑x_1) (co ↑x_1) - 0 + (∑ x, ∑ x_1, JJ (co ↑x) (co ↑x) (co ↑x_1) (co ↑x_1) - ∑ x, ∑ x_1, JJ (co ↑x) (co ↑x_1) (co ↑x_1) (co ↑x)))) + Enn < U
 linarith only [o,t,h]
end
section
open Numerics
lemma WA (H : Facts) {t a} (ht : t<2) (ha : a<36) : Antitone (Wc t a) := antitone_nat_of_succ_le fun j => by
 --> ⊢ Wc t a (j + 1) ≤ Wc t a j
 unfold Wc; by_cases h : j<36865
 --> h : j < 36865  ⊢ W t a (min (j + 1) 36865) ≤ W t a (min j 36865)
 · rw [min_eq_left (by omega),min_eq_left h.le]; /-> ⊢ W t a (j + 1) ≤ W t a j -/ exact H.2.1 t ht a ha j h
 --> h : ¬j < 36865  ⊢ W t a (min (j + 1) 36865) ≤ W t a (min j 36865)
 · rw [min_eq_right (by omega),min_eq_right (by omega)]
def Wr (t a) (r : ℝ) := Wc t a ⌊1024*r^2⌋₊
lemma cover (H : Facts) {t} (ht : t<2) (p : Space) : ∑ a∈range 36, Wr t a ‖p-Rv a‖≤ Numerics.lim t := by
 let c (k : Fin 3) := 1000*p k+32768
 have e (a) : 1000000*‖p-Rv a‖^2=(c 0-RN a 0)^2+(c 1-RN a 1)^2+(c 2-RN a 2)^2 := by rw [nsq]; simp [Rv,v3,R,c]; /-> ⊢ 1000000 * ((p.ofLp 0 - (↑(RN a 0) - 32768) / 1000) ^ 2 + (p.ofLp 1 - (↑(RN a 1) - 32768) / 1000) ^ 2 + (p.ofLp 2 - (↑(RN a 2) - 32768) / 1000) ^ 2) = (1000 * p.ofLp 0 + 32768 - ↑(RN a 0)) ^ 2 + (1000 * p.ofLp 1 + 32768 - ↑(RN a 1)) ^ 2 + (1000 * p.ofLp 2 + 32768 - ↑(RN a 2)) ^ 2 -/ ring
 clear_value c
 let I (d x : ℕ) (v : ℝ) := (x:ℝ)*2^d≤ v ∧ v≤ x*2^d+2^d
 have ds' {d x v} (h : I d x v) (n) : (ds (x*2^d) (2^d) n:ℝ)≤ (v-n)^2 := by
  have a : ((x*2^d:ℕ):ℝ)≤ v := by simpa using h.1
  have b : v≤ (x*2^d:ℕ)+(2^d:ℕ) := by simpa using h.2
  generalize x*2^d=y at a b; generalize 2^d=s at b
  --> y : ℕ;  a : ↑y ≤ v;  s : ℕ;  b : v ≤ ↑y + ↑s  ⊢ ↑(ds y s n) ≤ (v - ↑n) ^ 2
  unfold ds; dsimp only
  --> ⊢ ↑((y - n + (n - (y + s))) * (y - n + (n - (y + s)))) ≤ (v - ↑n) ^ 2
  rcases le_total n y with h|h
  --> h : n ≤ y
  · rw [show n-(y+s)=0 by omega]; have : (n:ℝ)≤ y := by exact_mod_cast h
    --> ⊢ ↑((y - n + 0) * (y - n + 0)) ≤ (v - ↑n) ^ 2
    push_cast [h]; /-> ⊢ (↑y - ↑n + 0) * (↑y - ↑n + 0) ≤ (v - ↑n) ^ 2 -/ nlinarith
  --> h : y ≤ n
  rw [show y-n=0 by omega]; rcases le_total n (y+s) with h|h
  --> h : n ≤ y + s  ⊢ ↑((0 + (n - (y + s))) * (0 + (n - (y + s)))) ≤ (v - ↑n) ^ 2
  · simp [Nat.sub_eq_zero_of_le h,sq_nonneg]
  --> h : y + s ≤ n  ⊢ ↑((0 + (n - (y + s))) * (0 + (n - (y + s)))) ≤ (v - ↑n) ^ 2
  have : (y:ℝ)+s≤ n := by exact_mod_cast h
  push_cast [h]; /-> ⊢ (0 + (↑n - (↑y + ↑s))) * (0 + (↑n - (↑y + ↑s))) ≤ (v - ↑n) ^ 2 -/ nlinarith
 have bx {d x y z} (a : I d x (c 0)) (b : I d y (c 1)) (g : I d z (c 2)) : ∑ a∈range 36, Wr t a ‖p-Rv a‖≤ Numerics.box t (2^d) (x*2^d) (y*2^d) (z*2^d) := by
  unfold Numerics.box; refine sum_le_sum fun n hn => WA H ht (mem_range.1 hn) (Nat.le_floor (Nat.cast_div_le.trans ?_))
  --> n : ℕ;  hn : n ∈ range 36
  --> ⊢ ↑((ds (x * 2 ^ d) (2 ^ d) (RN n 0) + ds (y * 2 ^ d) (2 ^ d) (RN n 1) + ds (z * 2 ^ d) (2 ^ d) (RN n 2)) * 1024) / ↑1000000 ≤ 1024 * ‖p - Rv n‖ ^ 2
  push_cast; /-> ⊢ (↑(ds (x * 2 ^ d) (2 ^ d) (RN n 0)) + ↑(ds (y * 2 ^ d) (2 ^ d) (RN n 1)) + ↑(ds (z * 2 ^ d) (2 ^ d) (RN n 2))) * 1024 / 1000000 ≤ 1024 * ‖p - Rv n‖ ^ 2 -/ linarith [e n,ds' a (RN n 0),ds' b (RN n 1),ds' g (RN n 2)]
 have sp {d x v} (h : I (d+1) x v) : ∃ i∈range 2, I d (2*x+i) v := by
  simp only [I,pow_succ] at h ⊢
  --> h : ↑x * (2 ^ d * 2) ≤ v ∧ v ≤ ↑x * (2 ^ d * 2) + 2 ^ d * 2
  --> ⊢ ∃ i ∈ range 2, ↑(2 * x + i) * 2 ^ d ≤ v ∧ v ≤ ↑(2 * x + i) * 2 ^ d + 2 ^ d
  rcases le_total v ((2*x+1)*2^d) with l|l
  --> l : v ≤ (2 * ↑x + 1) * 2 ^ d
  · refine ⟨0,by simp,?_,?_⟩ <;> push_cast <;> linarith
  --> l : (2 * ↑x + 1) * 2 ^ d ≤ v
  · refine ⟨1,by simp,?_,?_⟩ <;> push_cast <;> linarith
 have A (d) : ∀ x y z, I d x (c 0) → I d y (c 1) → I d z (c 2) → bad t d x y z=0 → ∑ a∈range 36, Wr t a ‖p-Rv a‖≤ Numerics.lim t := by
  induction d with
  --> ⊢ ∀ (x y z : ℕ), I 0 x (c 0) → I 0 y (c 1) → I 0 z (c 2) → bad t 0 x y z = 0 → …
  | zero => intro x y z a b g h; refine (bx a b g).trans ?_; by_contra n; rw [bad,if_neg n] at h; /-> x y z : ℕ;  a : I 0 x (c 0);  b : I 0 y (c 1);  g : I 0 z (c 2);  h : (if 0 = 0 then 1 else ∑ i ∈ range 2, ∑ j ∈ range 2, ∑ k ∈ range 2, bad t (0 - 1) (2 * x + i) (2 * y + j) (2 * z + k)) = 0;  n : ¬Numerics.box t (2 ^ 0) (x * 2 ^ 0) (y * 2 ^ 0) (z * 2 ^ 0) ≤ lim t  ⊢ False -/ simp at h
  | succ d ih =>
   --> ih : ∀ (x y z : ℕ), I d x (c 0) → I d y (c 1) → I d z (c 2) → bad t d x y z = 0 → ∑ a ∈ range 36, Wr t a ‖p - Rv a‖ ≤ lim t
   --> ⊢ ∀ (x y z : ℕ), I (d + 1) x (c 0) → I (d + 1) y (c 1) → I (d + 1) z (c 2) → bad t (d + 1) x y z = 0 → …
   intro x y z a b g h; by_contra n; rw [bad,if_neg fun l => n ((bx a b g).trans l),if_neg (by omega)] at h
   --> x y z : ℕ;  a : I (d + 1) x (c 0);  b : I (d + 1) y (c 1);  g : I (d + 1) z (c 2)
   --> h : ∑ i ∈ range 2, ∑ j ∈ range 2, ∑ k ∈ range 2, bad t (d + 1 - 1) (2 * x + i) (2 * y + j) (2 * z + k) = 0
   --> n : ¬∑ a ∈ range 36, Wr t a ‖p - Rv a‖ ≤ lim t  ⊢ False
   obtain ⟨i,hi,a⟩ := sp a; obtain ⟨j,hj,b⟩ := sp b; obtain ⟨k,hk,g⟩ := sp g
   --> i : ℕ;  hi : i ∈ range 2;  a : I d (2 * x + i) (c 0);  j : ℕ;  hj : j ∈ range 2
   --> b : I d (2 * y + j) (c 1);  k : ℕ;  hk : k ∈ range 2;  g : I d (2 * z + k) (c 2)
   simp only [sum_eq_zero_iff] at h; /-> h : ∀ i ∈ range 2, ∀ i_1 ∈ range 2, ∀ i_2 ∈ range 2, bad t (d + 1 - 1) (2 * x + i) (2 * y + i_1) (2 * z + i_2) = 0 -/ exact n (ih _ _ _ a b g (h i hi j hj k hk))
 by_cases h : ∀ k, 0≤ c k ∧ c k<65536
 --> h : ∀ (k : Fin 3), 0 ≤ c k ∧ c k < 65536
 · have q (k) : ∃ x<256, I 8 x (c k) := by
    obtain ⟨a,b⟩ := h k; have z : 0≤ c k/256 := by positivity
    --> a : 0 ≤ c k;  b : c k < 65536
    exact ⟨⌊c k/256⌋₊,(Nat.floor_lt z).2 (by push_cast; linarith),by linarith [Nat.floor_le z],by linarith [Nat.lt_floor_add_one (c k/256)]⟩
   choose x a b using q
   --> x : Fin 3 → ℕ;  a : ∀ (k : Fin 3), x k < 256;  b : ∀ (k : Fin 3), I 8 (x k) (c k)
   exact A 8 _ _ _ (b 0) (b 1) (b 2) (H.2.2.2.2.2.2.2.2.2.2.2.2.1 t ht _ (a 0) _ (a 1) _ (a 2))
 --> h : ¬∀ (k : Fin 3), 0 ≤ c k ∧ c k < 65536
 refine le_trans (sum_le_sum fun a ha => ?_) (H.2.2.1 t ht)
 --> a : ℕ;  ha : a ∈ range 36  ⊢ Wr t a ‖p - Rv a‖ ≤ W t a 36865
 rw [mem_range] at ha; obtain ⟨k,h⟩ := not_forall.1 h
 --> ha : a < 36;  k : Fin 3;  h : ¬(0 ≤ c k ∧ c k < 65536)
 have b : 7000≤ RN a k ∧ RN a k≤ 58000 := by
  have := (by decide : ∀ a<36, 7000≤ t0 a ∧ t0 a≤ 58000) a ha
  --> this : 7000 ≤ t0 a ∧ t0 a ≤ 58000
  have := (by decide : ∀ a<36, 7000≤ t1 a ∧ t1 a≤ 58000) a ha
  --> this : 7000 ≤ t1 a ∧ t1 a ≤ 58000
  have := (by decide : ∀ a<36, 7000≤ t2 a ∧ t2 a≤ 58000) a ha
  --> this : 7000 ≤ t2 a ∧ t2 a ≤ 58000
  have := H.1 a ha; /-> this : Z a = tz a ∧ RN a 0 = t0 a ∧ RN a 1 = t1 a ∧ RN a 2 = t2 a -/ fin_cases k <;> dsimp only <;> omega
 have b : (7000:ℝ)≤ RN a k ∧ (RN a k:ℝ)≤ 58000 := by exact_mod_cast b
 have l : 7000^2≤ (c k-RN a k)^2 := by
  rw [not_and_or] at h; push Not at h; /-> h : c k < 0 ∨ 65536 ≤ c k -/ rcases h with h|h <;> nlinarith only [h,b.1,b.2]
 have m : (c k-RN a k)^2≤ 1000000*‖p-Rv a‖^2 := by
  have := single_le_sum (f:=fun k : Fin 3 => (c k-RN a k)^2) (fun _ _ => sq_nonneg _) (mem_univ k)
  --> this : (c k - ↑(RN a ↑k)) ^ 2 ≤ ∑ x, (c x - ↑(RN a ↑x)) ^ 2
  simpa [e,Fin.sum_univ_three] using this
 rw [Wr,Wc,min_eq_right (Nat.le_floor (by push_cast; /-> ⊢ 36865 ≤ 1024 * ‖p - Rv a‖ ^ 2 -/ linarith))]
lemma WJ (H : Facts) {t a i r} (ht : t<2) (ha : a<36) (hi : i<65534) (h : 0≤ r) (l : r≤ rr i) : (Wc t a (J i):ℝ)≤ Wr t a r :=
 Nat.cast_le.2 (WA H ht ha (Nat.le_of_lt_succ ((Nat.floor_lt (by positivity)).2 (by have := H.2.2.2.1 i hi; push_cast; /-> this : 1024 * rr i ^ 2 < ↑(J i) + 1  ⊢ 1024 * r ^ 2 < ↑(J i) + 1 -/ nlinarith))))
def Ph (a s d) := ∑ k∈range 14, q a k*K (s+bw k) d
def ua (a) (r : ℝ) := st (vv a) r/r^2-Z a*((if r≤ rr 65534 then 1 else 0)/r)
def wa (a) (r : ℝ) := st (ww a) r+Z a*(4*rr 65534)
lemma wsum (H : Facts) (x : Space) : ∑ a∈range 36, wa a ‖x-Rv a‖≤ 1/2 := by
 have c : ∑ a∈range 36, (Wr 0 a ‖x-Rv a‖:ℝ)≤ 99991500 := by exact_mod_cast cover H two_pos x
 trans ∑ a∈range 36, ((Wr 0 a ‖x-Rv a‖:ℝ)/200000000+16*(4*rr 65534))
 --> ⊢ ∑ a ∈ range 36, wa a ‖x - Rv a‖ ≤ ∑ a ∈ range 36, (↑(Wr 0 a ‖x - Rv a‖) / 200000000 + 16 * (4 * rr 65534))
 · refine sum_le_sum fun a ha => add_le_add ?_ ?_ <;> rw [mem_range] at ha
   --> a : ℕ;  ha : a < 36  ⊢ st (ww a) ‖x - Rv a‖ ≤ ↑(Wr 0 a ‖x - Rv a‖) / 200000000
   · rcases stC ‖x-Rv a‖ with ⟨i,hi,b,e⟩|⟨_,e⟩ <;> rw [e]; swap; /-> left✝ : ‖x - Rv a‖ ≤ rr 65534 ∨ 6 < ‖x - Rv a‖;  e : ∀ (c : ℕ → ℝ), st c ‖x - Rv a‖ = 0  ⊢ 0 ≤ ↑(Wr 0 a ‖x - Rv a‖) / 200000000 -/ positivity
     --> i : ℕ;  hi : i < 65534;  b : ‖x - Rv a‖ ∈ Set.Ioc (rr (i + 1)) (rr i)
     --> e : ∀ (c : ℕ → ℝ), st c ‖x - Rv a‖ = c i  ⊢ ww a i ≤ ↑(Wr 0 a ‖x - Rv a‖) / 200000000
     rw [ww]; /-> ⊢ ↑(Wc 0 a (J i)) / 200000000 ≤ ↑(Wr 0 a ‖x - Rv a‖) / 200000000 -/ grw [WJ H two_pos ha hi (norm_nonneg _) b.2]
   --> a : ℕ;  ha : a < 36  ⊢ ↑(Z a) * (4 * rr 65534) ≤ 16 * (4 * rr 65534)
   · have := rr0 65534; gcongr; rw [(H.1 a ha).1]; /-> this : 0 ≤ rr 65534  ⊢ ↑(tz a) ≤ 16 -/ exact_mod_cast (by decide : ∀ a<36, tz a≤ 16) a ha
 --> ⊢ ∑ a ∈ range 36, (↑(Wr 0 a ‖x - Rv a‖) / 200000000 + 16 * (4 * rr 65534)) ≤ 1 / 2
 rw [sum_add_distrib,← sum_div]; norm_num [rr]; /-> ⊢ (∑ i ∈ range 36, ↑(Wr 0 i ‖x - Rv i‖)) / 200000000 + 179712 / 4294967305 ≤ 1 / 2 -/ linarith
lemma seE {s} (h : 0< s) : se s=K (s+s) 0/2 := by rw [se,KnK (by positivity)]
lemma uaL (H : Facts) {a r} (ha : a<36) (hr : 0≤ r) : ∃ s, 0< s ∧ s≤ 0.38 ∧ ua a r≤ Ph a s (r^2)-Z a/r-(se s-se 0.38)+Wr 1 a r/100000000 := by
 have Q (k) (h : k∈range 14) := H.2.2.2.2.1 a ha k (mem_range.1 h)
 --> Q : ∀ k ∈ range 14, 0 < bw k ∧ 0 ≤ q a k
 have P {s} (h : 0< s) (d) : Phi a s d=Ph a s d := sum_congr rfl fun k hk => by rw [KnK (add_pos h (Q k hk).1)]
 rcases stC r with ⟨i,hi,b,e⟩|⟨h,e⟩
 --> i : ℕ;  hi : i < 65534;  b : r ∈ Set.Ioc (rr (i + 1)) (rr i);  e : ∀ (c : ℕ → ℝ), st c r = c i
 · obtain ⟨s,t⟩ := H.2.2.2.2.2.1 a ha (i/64) (by omega)
   --> s : 0 < aw a (i / 64);  t : aw a (i / 64) ≤ 0.38
   refine ⟨_,s,t,?_⟩; have z := rr0 (i+1); have p := z.trans_lt b.1
   --> z : 0 ≤ rr (i + 1);  p : 0 < r
   --> ⊢ ua a r ≤ Ph a (aw a (i / 64)) (r ^ 2) - ↑(Z a) / r - (se (aw a (i / 64)) - se 0.38) + ↑(Wr 1 a r) / 100000000
   rw [ua,e,if_neg ((rrA (show i+1≤ 65534 from hi)).trans_lt b.1).not_ge,vv]; simp only [zero_div,mul_zero,sub_zero,P s]
   --> ⊢ (min ((Ph a (aw a (i / 64)) (rr i ^ 2) - se (aw a (i / 64)) + se 0.38 + ↑(Wc 1 a (J i)) / 100000000) * rr (i + 1) ^ 2) ((Ph a (aw a (i / 64)) (rr i ^ 2) - se (aw a (i / 64)) + se 0.38 + ↑(Wc 1 a (J i)) / 100000000) * rr i ^ 2) - ↑(Z a) * rr i) / r ^ 2 ≤ …
   have m (u : ℝ) : (min (u*rr (i+1)^2) (u*rr i^2)-Z a*rr i)/r^2≤ u-Z a/r := by
    have : min (u*rr (i+1)^2) (u*rr i^2)≤ u*r^2 := by
     rcases le_total 0 u with h|h
     --> h : 0 ≤ u
     · exact min_le_of_left_le (by gcongr; /-> ⊢ rr (i + 1) ≤ r -/ exact b.1.le)
     --> h : u ≤ 0
     · exact min_le_of_right_le (mul_le_mul_of_nonpos_left (by gcongr; exact b.2) h)
    grw [this,← b.2]; apply le_of_eq; /-> ⊢ (u * r ^ 2 - ↑(Z a) * r) / r ^ 2 = u - ↑(Z a) / r -/ field_simp
   have : Ph a (aw a (i/64)) (rr i^2)≤ Ph a (aw a (i/64)) (r^2) := sum_le_sum fun k h => mul_le_mul_of_nonneg_left (Kd _ (by gcongr; exact b.2)) (Q k h).2
   refine (m _).trans ?_; /-> ⊢ … + ↑(Wc 1 a (J i)) / 100000000 - ↑(Z a) / r ≤ … -/ linarith [WJ H one_lt_two ha hi hr b.2]
 --> h : r ≤ rr 65534 ∨ 6 < r;  e : ∀ (c : ℕ → ℝ), st c r = 0
 refine ⟨0.38,by norm_num,le_rfl,?_⟩
 --> ⊢ ua a r ≤ Ph a 0.38 (r ^ 2) - ↑(Z a) / r - (se 0.38 - se 0.38) + ↑(Wr 1 a r) / 100000000
 simp only [ua,e,zero_div,sub_self,sub_zero]; rcases h with h|h
 --> h : r ≤ rr 65534
 --> ⊢ 0 - ↑(Z a) * ((if r ≤ rr 65534 then 1 else 0) / r) ≤ Ph a 0.38 (r ^ 2) - ↑(Z a) / r + ↑(Wr 1 a r) / 100000000
 · have : 0≤ Ph a 0.38 (r^2) := sum_nonneg fun k h => mul_nonneg (Q k h).2 (K0 _ _)
   rw [if_pos h,mul_one_div]; /-> ⊢ 0 - ↑(Z a) / r ≤ Ph a 0.38 (r ^ 2) - ↑(Z a) / r + ↑(Wr 1 a r) / 100000000 -/ linarith [Nat.cast_nonneg (α:=ℝ) (Wr 1 a r)]
 --> h : 6 < r
 --> ⊢ 0 - ↑(Z a) * ((if r ≤ rr 65534 then 1 else 0) / r) ≤ Ph a 0.38 (r ^ 2) - ↑(Z a) / r + ↑(Wr 1 a r) / 100000000
 rw [if_neg (by norm_num [rr]; linarith),zero_div]
 --> ⊢ 0 - ↑(Z a) * 0 ≤ Ph a 0.38 (r ^ 2) - ↑(Z a) / r + ↑(Wr 1 a r) / 100000000
 have t := H.2.2.2.2.2.2.1 a ha; rw [P (by norm_num)] at t
 --> t : ↑(Z a) / 6 ≤ Ph a 0.38 36 + ↑(W 1 a 36865) / 100000000
 have w : (W 1 a 36865:ℝ)≤ Wr 1 a r := by
  have := WA H one_lt_two ha (le_max_left ⌊1024*r^2⌋₊ 36865)
  --> this : Wc 1 a (max ⌊1024 * r ^ 2⌋₊ 36865) ≤ Wc 1 a ⌊1024 * r ^ 2⌋₊
  rw [Wc,min_eq_right (le_max_right _ _)] at this; /-> this : W 1 a 36865 ≤ Wc 1 a ⌊1024 * r ^ 2⌋₊ -/ exact Nat.cast_le.2 this
 have m : Ph a 0.38 (6^2)*6≤ Ph a 0.38 (r^2)*r := by
  simp only [Ph,sum_mul,mul_assoc]; /-> ⊢ ∑ x ∈ range 14, q a x * (K (0.38 + bw x) (6 ^ 2) * 6) ≤ ∑ x ∈ range 14, q a x * (K (0.38 + bw x) (r ^ 2) * r) -/ exact sum_le_sum fun k l => mul_le_mul_of_nonneg_left (Kr _ (by simp) h.le) (Q k l).2
 rw [show (6:ℝ)^2=36 by norm_num] at m
 --> m : Ph a 0.38 36 * 6 ≤ Ph a 0.38 (r ^ 2) * r
 have : Z a/r≤ Ph a 0.38 (r^2)+Wr 1 a r/100000000 := by rw [div_le_iff₀ (by linarith)]; /-> ⊢ ↑(Z a) ≤ (Ph a 0.38 (r ^ 2) + ↑(Wr 1 a r) / 100000000) * r -/ nlinarith [Nat.cast_nonneg (α:=ℝ) (Wr 1 a r)]
 linarith
lemma usum (H : Facts) (x : Space) : ∃ s, 0< s ∧ ∑ a∈range 36, ua a ‖x-Rv a‖≤ (∑ a∈range 36, Ph a s (‖x-Rv a‖^2)-K (s+s) 0/2)-Vn x+(se 0.38+cap/100000000) := by
 choose! s p l h using fun a (ha : a∈range 36) => uaL H (mem_range.1 ha) (norm_nonneg (x-Rv a))
 --> s : ℕ → ℝ;  p : ∀ a ∈ range 36, 0 < s a;  l : ∀ a ∈ range 36, s a ≤ 0.38
 --> h : ∀ a ∈ range 36, ua a ‖x - Rv a‖ ≤ Ph a (s a) (‖x - Rv a‖ ^ 2) - ↑(Z a) / ‖x - Rv a‖ - (se (s a) - se 0.38) + ↑(Wr 1 a ‖x - Rv a‖) / 100000000
 obtain ⟨b,hb,m⟩ := exists_min_image (range 36) s (by simp)
 --> b : ℕ;  hb : b ∈ range 36;  m : ∀ x' ∈ range 36, s b ≤ s x'
 refine ⟨s b,p b hb,?_⟩
 --> ⊢ ∑ a ∈ range 36, ua a ‖x - Rv a‖ ≤ ∑ a ∈ range 36, Ph a (s b) (‖x - Rv a‖ ^ 2) - K (s b + s b) 0 / 2 - Vn x + (se 0.38 + ↑cap / 100000000)
 have c : ∑ a∈range 36, (Wr 1 a ‖x-Rv a‖:ℝ)≤ cap := by exact_mod_cast cover H one_lt_two x
 have A := sum_le_sum h
 --> A : ∑ i ∈ range 36, ua i ‖x - Rv i‖ ≤ ∑ i ∈ range 36, (Ph i (s i) (‖x - Rv i‖ ^ 2) - ↑(Z i) / ‖x - Rv i‖ - (se (s i) - se 0.38) + ↑(Wr 1 i ‖x - Rv i‖) / 100000000)
 have B := single_le_sum (f:=fun a => se (s a)-se 0.38) (fun a ha => by
  --> a : ℕ;  ha : a ∈ range 36  ⊢ 0 ≤ se (s a) - se 0.38
  have p := p a ha; rw [seE p,seE (by norm_num)]; linarith [Ka (add_pos p p) (add_le_add (l a ha) (l a ha)) 0]) hb
 --> B : se (s b) - se 0.38 ≤ ∑ x ∈ range 36, (se (s x) - se 0.38)
 have C : ∑ a∈range 36, Ph a (s a) (‖x-Rv a‖^2)≤ ∑ a∈range 36, Ph a (s b) (‖x-Rv a‖^2) := sum_le_sum fun a ha => sum_le_sum fun k hk => by
  --> a : ℕ;  ha : a ∈ range 36;  k : ℕ;  hk : k ∈ range 14
  --> ⊢ q a k * K (s a + bw k) (‖x - Rv a‖ ^ 2) ≤ q a k * K (s b + bw k) (‖x - Rv a‖ ^ 2)
  have Q := H.2.2.2.2.1 a (mem_range.1 ha) k (mem_range.1 hk)
  --> Q : 0 < bw k ∧ 0 ≤ q a k
  exact mul_le_mul_of_nonneg_left (Ka (add_pos (p b hb) Q.1) (by linarith [m a ha]) _) Q.2
 simp only [sum_add_distrib,sum_sub_distrib,← sum_div] at A B; rw [← seE (p b hb),Vn]; linarith
lemma atom2 (H : Facts) {a} (ha : a<36) {u : Space → ℝ} (s : ContDiff ℝ (⊤:ℕ∞) u) (k : HasCompactSupport u) : ∃ E, HI (fun x => wa a ‖x-Rv a‖*gr u x+ua a ‖x-Rv a‖*u x^2) E ∧ 0≤ E+∑ m, ∑ k∈range 3, (∫ x, ff a m k (x-Rv a)*u x)^2 := by
 have t : ContDiff ℝ (⊤:ℕ∞) fun x => u (x+Rv a) := by fun_prop
 obtain ⟨A,h,p⟩ := atomI H ha t
 --> A : ℝ
 --> h : HI (fun x => st (ww a) ‖x‖ * gr (fun x => u (x + Rv a)) x + st (vv a) ‖x‖ / ‖x‖ ^ 2 * u (x + Rv a) ^ 2) A
 --> p : 0 ≤ A + ∑ m, ∑ k ∈ range 3, (∫ (x : Space), ff a m k x * u (x + Rv a)) ^ 2
 obtain ⟨B,g,q⟩ := coreI t (k.comp_homeomorph (Homeomorph.addRight (Rv a))) (rr0 65534)
 --> B : ℝ
 --> g : HI (fun x => 4 * rr 65534 * gr (fun x => u (x + Rv a)) x - (if ‖x‖ ≤ rr 65534 then 1 else 0) / ‖x‖ * u (x + Rv a) ^ 2) B
 --> q : 0 ≤ B
 refine ⟨_,((h.add (g.mul (Z a))).sh (Rv a)).cg (fun x => ?_) rfl,?_⟩
 --> x : Space
 --> ⊢ st (ww a) ‖x - Rv a‖ * gr (fun x => u (x + Rv a)) (x - Rv a) + st (vv a) ‖x - Rv a‖ / ‖x - Rv a‖ ^ 2 * u (x - Rv a + Rv a) ^ 2 + ↑(Z a) * (4 * rr 65534 * gr (fun x => u (x + Rv a)) (x - Rv a) - (if ‖x - Rv a‖ ≤ rr 65534 then 1 else 0) / ‖x - Rv a‖ * u (x - Rv a + Rv a) ^ 2) = …
 · simp only [gr,pd,fderiv_comp_add_right,sub_add_cancel,wa,ua]; /-> ⊢ st (ww a) ‖x - Rv a‖ * ∑ x_1, (fderiv ℝ u x) (EuclideanSpace.single x_1 1) ^ 2 + … * u x ^ 2 + ↑(Z a) * (4 * rr 65534 * ∑ x_1, (fderiv ℝ u x) (EuclideanSpace.single x_1 1) ^ 2 - … * u x ^ 2) = (st (ww a) ‖x - Rv a‖ + ↑(Z a) * (4 * rr 65534)) * ∑ k, (fderiv ℝ u x) (EuclideanSpace.single k 1) ^ 2 + (st (vv a) ‖x - Rv a‖ / ‖x - Rv a‖ ^ 2 - ↑(Z a) * ((if ‖x - Rv a‖ ≤ rr 65534 then 1 else 0) / ‖x - Rv a‖)) * u x ^ 2 -/ ring
 --> ⊢ 0 ≤ A + ↑(Z a) * B + ∑ m, ∑ k ∈ range 3, (∫ (x : Space), ff a m k (x - Rv a) * u x) ^ 2
 have e (m k) : ∫ x, ff a m k (x-Rv a)*u x=∫ x, ff a m k x*u (x+Rv a) := by rw [← integral_add_right_eq_self _ (Rv a)]; /-> ⊢ ∫ (x : Space), ff a m k (x + Rv a - Rv a) * u (x + Rv a) ∂volume = ∫ (x : Space), ff a m k x * u (x + Rv a) -/ simp
 simp only [e]; /-> ⊢ 0 ≤ A + ↑(Z a) * B + ∑ x, ∑ x_1 ∈ range 3, (∫ (x_2 : Space), ff a x x_1 x_2 * u (x_2 + Rv a)) ^ 2 -/ linarith [mul_nonneg (Nat.cast_nonneg (Z a)) q]
lemma lower (H : Facts) {N u ψ} (h : (molecule N u nuclei).IsState ψ) : Enn-DS/2-N*(se 0.38+cap/100000000)-2*∑ a∈range 36, ∑ k∈range 3, (nf a 0 k+3*nf a 1 k)≤ (molecule N u nuclei).energy ψ := by
 obtain ⟨s,k,pa,no⟩ := h; have c := s.continuous
 --> s : ContDiff ℝ (↑⊤) ψ;  k : HasCompactSupport ψ;  pa : (molecule N u nuclei).Allowed ψ
 --> no : ∫ (x : Fin N → Space), ψ x ^ 2 = 1;  c : Continuous ψ
 let T (i : Fin N) x := ∑ j, fderiv ℝ ψ x (Pi.single i (EuclideanSpace.single j 1))^2
 have TI (i) : Integrable (T i) := integrable_finset_sum _ fun j _ => sqI ((s.continuous_fderiv (by simp)).clm_apply continuous_const) (k.fderiv_apply ℝ _)
 let G a i (x : Fin N → Space) := wa a ‖x i-Rv a‖*T i x+ua a ‖x i-Rv a‖*ψ x^2
 have GI (a i) : Integrable (G a i) := by
  have m : Measurable fun x : Fin N → Space => ‖x i-Rv a‖ := by fun_prop
  have b : Bd fun r : ℝ => if r≤ rr 65534 then (1:ℝ) else 0 := ⟨Measurable.ite measurableSet_Iic measurable_const measurable_const,1,fun r => by dsimp only; /-> r : ℝ  ⊢ ‖if r ≤ rr 65534 then 1 else 0‖ ≤ 1 -/ split_ifs <;> simp⟩
  refine ((((((stB (ww a) 0).comp _ m).int (TI i)).add ((TI i).const_mul (Z a*(4*rr 65534)))).add (((stB (vv a) 2).comp _ m).int (sqI c k))).sub (((b.comp _ m).int (cI1 c k i (Rv a))).const_mul (Z a))).congr (.of_forall fun x => ?_)
  --> x : Fin N → Space
  --> ⊢ ((((fun x => st (ww a) ‖x i - Rv a‖ / ‖x i - Rv a‖ ^ 0 * T i x) + fun x => ↑(Z a) * (4 * rr 65534) * T i x) + fun x => st (vv a) ‖x i - Rv a‖ / ‖x i - Rv a‖ ^ 2 * ψ x ^ 2) - fun x => ↑(Z a) * ((if ‖x i - Rv a‖ ≤ rr 65534 then 1 else 0) * (1 / ‖x i - Rv a‖ * ψ x ^ 2))) x = G a i x
  simp only [G,wa,ua,Pi.add_apply,Pi.sub_apply]; /-> ⊢ … + ↑(Z a) * (4 * rr 65534) * T i x + … - … = (st (ww a) ‖x i - Rv a‖ + ↑(Z a) * (4 * rr 65534)) * T i x + (st (vv a) ‖x i - Rv a‖ / ‖x i - Rv a‖ ^ 2 - ↑(Z a) * ((if ‖x i - Rv a‖ ≤ rr 65534 then 1 else 0) / ‖x i - Rv a‖)) * ψ x ^ 2 -/ ring
 have A (a) (ha : a∈range 36) : 0≤ (∑ i, ∫ x, G a i x)+2*∑ k∈range 3, (nf a 0 k+3*nf a 1 k) := by
  let f m j x := ff a m j (x-Rv a)
  have fi (m j) : Integrable (f m j) := by simpa using ((ffI a m j (continuous_const (y:=1))).sh (Rv a)).1
  have P (m j) := pauli c k (u:=u) pa no (f:=f m j) ((ffB a m j).comp _ (by fun_prop)) (fi m j) (L:=6+‖Rv a‖) (by positivity) (fun x h => ffZ _ _ _ _ (by linarith [norm_sub_norm_le x (Rv a)])) ((integral_sub_right_eq_self (fun x => ff a m j x*ff a m j x) (Rv a)).trans_le (ffN a m j))
  --> P : ∀ (m : Fin 4) (j : ℕ), (∀ (i : Fin N), Integrable (fun x => PP (f m j) ψ i x * ψ x) volume) ∧ ∑ i, ∫ (x : Fin N → Space), PP (f m j) ψ i x * ψ x ≤ 2 * nf a (lv m) j
  have B (i) : 0≤ (∫ x, G a i x)+∑ m, ∑ j∈range 3, ∫ x, PP (f m j) ψ i x*ψ x := by
   have h := (HI.of (GI a i)).add (HI.sum univ fun m _ => HI.sum (range 3) fun j _ => .of ((P m j).1 i))
   --> h : HI (fun x => G a i x + ∑ i_1, ∑ i_2 ∈ range 3, PP (f i_1 i_2) ψ i x * ψ x) ((∫ (x : Fin N → Space), G a i x) + ∑ i_1, ∑ i_2 ∈ range 3, ∫ (x : Fin N → Space), PP (f i_1 i_2) ψ i x * ψ x)
   rw [← h.2]; refine sliceI i h.1 fun x => ?_
   --> x : Fin N → Space
   --> ⊢ 0 ≤ ∫ (y : Space), G a i (Function.update x i y) + ∑ i_1, ∑ i_2 ∈ range 3, PP (f i_1 i_2) ψ i (Function.update x i y) * ψ (Function.update x i y)
   obtain ⟨E,e,p⟩ := atom2 H (mem_range.1 ha) (u:=fun y => ψ (Function.update x i y)) (s.comp (contDiff_update _ x i)) (sliceC k x i)
   --> E : ℝ
   --> e : HI (fun x_1 => wa a ‖x_1 - Rv a‖ * gr (fun y => ψ (Function.update x i y)) x_1 + ua a ‖x_1 - Rv a‖ * ψ (Function.update x i x_1) ^ 2) E
   --> p : 0 ≤ E + ∑ m, ∑ k ∈ range 3, (∫ (x_1 : Space), ff a m k (x_1 - Rv a) * ψ (Function.update x i x_1)) ^ 2
   exact p.trans_eq ((e.add (HI.sum univ fun m _ => HI.sum (range 3) fun j _ => PPs c k (fi m j) i x)).cg (fun y => by simp only [G,T,gr,pdu s,Function.update_self]) rfl).2.symm
  have B := sum_nonneg (s:=univ) fun i _ => B i
  --> B : 0 ≤ ∑ i, ((∫ (x : Fin N → Space), G a i x) + …)
  have C := sum_le_sum (s:=univ) fun m _ => sum_le_sum (s:=range 3) fun j _ => (P m j).2
  --> C : ∑ i, ∑ i_1 ∈ range 3, ∑ i_2, ∫ (x : Fin N → Space), PP (f i i_1) ψ i_2 x * ψ x ≤ ∑ i, ∑ i_1 ∈ range 3, 2 * nf a (lv i) i_1
  simp only [Fin.sum_univ_four,sum_range_succ,sum_range_zero,zero_add,sum_add_distrib,show lv 0=0 from rfl,show lv 1=1 from rfl,show lv 2=1 from rfl,show lv 3=1 from rfl] at B C ⊢; /-> ⊢ 0 ≤ … + 2 * (nf a 0 0 + nf a 0 1 + nf a 0 2 + (3 * nf a 1 0 + 3 * nf a 1 1 + 3 * nf a 1 2)) -/ linarith only [B,C]
 have n : HI (fun x => ψ x^2) 1 := ⟨sqI c k,no⟩
 have ke (x) : kinetic (molecule N u nuclei).mass ψ x=1/2*∑ i, T i x := by simp only [kinetic,molecule,T,← sum_div]; /-> ⊢ (∑ i, ∑ i_1, (fderiv ℝ ψ x) (Pi.single i (EuclideanSpace.single i_1 1)) ^ 2) / (2 * 1) = 1 / 2 * ∑ x_1, ∑ j, (fderiv ℝ ψ x) (Pi.single x_1 (EuclideanSpace.single j 1)) ^ 2 -/ ring
 have E : HI (fun x => kinetic (molecule N u nuclei).mass ψ x+(molecule N u nuclei).potential x*ψ x^2) ((molecule N u nuclei).energy ψ) := by
  refine ⟨((((((HI.sum univ fun i _ => .of (TI i)).add (HI.sum univ fun i _ => HI.sum univ fun j _ => .of (cI2 c k i j))).mul (1/2)).sub (HI.sum univ fun i _ => HI.sum (range 36) fun a _ => (HI.of (cI1 c k i (Rv a))).mul (Z a))).add (n.mul Enn)).cg (fun x => ?_) rfl).1,rfl⟩
  --> x : Fin N → Space
  --> ⊢ 1 / 2 * (∑ i, T i x + ∑ i, ∑ i_1, 1 / ‖x i_1 - x i‖ * ψ x ^ 2) - ∑ i, ∑ i_1 ∈ range 36, ↑(Z i_1) * (1 / ‖x i - Rv i_1‖ * ψ x ^ 2) + Enn * ψ x ^ 2 = …
  simp only [ke,potE H,Vn,← mul_assoc,mul_one_div,← sum_mul]; /-> ⊢ 1 / 2 * (∑ i, T i x + (∑ i, ∑ i_1, 1 / ‖x i_1 - x i‖) * ψ x ^ 2) - (∑ i, ∑ i_1 ∈ range 36, ↑(Z i_1) / ‖x i - Rv i_1‖) * ψ x ^ 2 + Enn * ψ x ^ 2 = 1 / 2 * ∑ i, T i x + (1 / 2 * ∑ i, ∑ j, 1 / ‖x j - x i‖ - ∑ i, ∑ a ∈ range 36, ↑(Z a) / ‖x i - Rv a‖ + Enn) * ψ x ^ 2 -/ ring
 have A := sum_nonneg A; rw [sum_add_distrib,← mul_sum] at A
 --> A : 0 ≤ (∑ x ∈ range 36, ∑ i, ∫ (x_1 : Fin N → Space), G x i x_1) + 2 * ∑ i ∈ range 36, ∑ k ∈ range 3, (nf i 0 k + 3 * nf i 1 k)
 refine le_trans (by linarith only [A]) (((HI.sum (range 36) fun a _ => HI.sum univ fun i _ => .of (GI a i)).add (n.mul (Enn-DS/2-N*(se 0.38+cap/100000000)))).lea E ?_)
 --> ⊢ ∀ᵐ (x : Fin N → Space), ∑ i ∈ range 36, ∑ i_1, G i i_1 x + (Enn - DS / 2 - ↑N * (se 0.38 + ↑cap / 100000000)) * ψ x ^ 2 ≤ kinetic (molecule N u nuclei).mass ψ x + (molecule N u nuclei).potential x * ψ x ^ 2
 filter_upwards [aeinj] with x hx
 --> x : Fin N → Space;  hx : ∀ (i j : Fin N), i ≠ j → x i ≠ x j
 choose b p l using fun i => usum H (x i)
 --> b : Fin N → ℝ;  p : ∀ (i : Fin N), 0 < b i
 --> l : ∀ (i : Fin N), ∑ a ∈ range 36, ua a ‖x i - Rv a‖ ≤ ∑ a ∈ range 36, Ph a (b i) (‖x i - Rv a‖ ^ 2) - K (b i + b i) 0 / 2 - Vn (x i) + (se 0.38 + ↑cap / 100000000)
 have Q (k) (h : k∈range 14) := (H.2.2.2.2.1 0 (by simp) k (mem_range.1 h)).1
 --> Q : ∀ k ∈ range 14, 0 < bw k
 have o := onsager (range 36×ˢrange 14) (fun k => q k.1 k.2) (fun k => bw k.2) (fun k => Rv k.1) (fun k h => Q _ (mem_product.1 h).2) x b p hx
 --> o : ∑ i, (∑ k ∈ range 36 ×ˢ range 14, q k.1 k.2 * K (b i + bw k.2) (‖x i - Rv k.1‖ ^ 2) - K (b i + b i) 0 / 2) - (∑ k ∈ range 36 ×ˢ range 14, ∑ l ∈ range 36 ×ˢ range 14, q k.1 k.2 * q l.1 l.2 * K (bw k.2 + bw l.2) (‖Rv k.1 - Rv l.1‖ ^ 2)) / 2 ≤ 1 / 2 * ∑ i, ∑ j, 1 / ‖x j - x i‖
 have d : DS=∑ a∈range 36, ∑ k∈range 14, ∑ b∈range 36, ∑ j∈range 14, q a k*q b j*K (bw k+bw j) (‖Rv a-Rv b‖^2) := by
  unfold DS; /-> ⊢ ∑ a ∈ range 36, ∑ k ∈ range 14, ∑ b ∈ range 36, ∑ j ∈ range 14, q a k * q b j * Kn (bw k + bw j) (RR a b) = … -/ exact sum_congr rfl fun a _ => sum_congr rfl fun k hk => sum_congr rfl fun b _ => sum_congr rfl fun j hj => by rw [KnK (add_pos (Q k hk) (Q j hj)),Rv,Rv,v3d,RR]
 have L := sum_le_sum (s:=univ) fun i _ => l i
 --> L : ∑ i, ∑ a ∈ range 36, ua a ‖x i - Rv a‖ ≤ ∑ i, (∑ a ∈ range 36, Ph a (b i) (‖x i - Rv a‖ ^ 2) - K (b i + b i) 0 / 2 - Vn (x i) + (se 0.38 + ↑cap / 100000000))
 simp only [sum_product,sum_sub_distrib,sum_add_distrib,Ph,sum_const,card_univ,Fintype.card_fin,nsmul_eq_mul] at o L
 --> o : ∑ x_1, ∑ x_2 ∈ range 36, ∑ x_3 ∈ range 14, q x_2 x_3 * K (b x_1 + bw x_3) (‖x x_1 - Rv x_2‖ ^ 2) - ∑ x, K (b x + b x) 0 / 2 - (∑ x ∈ range 36, ∑ x_1 ∈ range 14, ∑ x_2 ∈ range 36, ∑ x_3 ∈ range 14, q x x_1 * q x_2 x_3 * K (bw x_1 + bw x_3) (‖Rv x - Rv x_2‖ ^ 2)) / 2 ≤ 1 / 2 * ∑ i, ∑ j, 1 / ‖x j - x i‖
 --> L : … ≤ ∑ x_1, ∑ a ∈ range 36, ∑ k ∈ range 14, q a k * K (b x_1 + bw k) (‖x x_1 - Rv a‖ ^ 2) - ∑ x, K (b x + b x) 0 / 2 - ∑ x_1, Vn (x x_1) + (↑N * se 0.38 + ↑N * (↑cap / 100000000))
 rw [sum_comm,ke,potE H]; simp only [G,sum_add_distrib,← sum_mul]; rw [add_assoc,← add_mul]
 --> ⊢ ∑ x_1, (∑ i ∈ range 36, wa i ‖x x_1 - Rv i‖) * T x_1 x + (∑ i, ∑ i_1 ∈ range 36, ua i_1 ‖x i - Rv i_1‖ + …) * ψ x ^ 2 ≤ 1 / 2 * ∑ i, T i x + (1 / 2 * ∑ i, ∑ j, 1 / ‖x j - x i‖ - ∑ i, Vn (x i) + Enn) * ψ x ^ 2
 refine add_le_add ?_ (mul_le_mul_of_nonneg_right (by linarith only [o,L,d]) (sq_nonneg _))
 --> ⊢ ∑ x_1, (∑ i ∈ range 36, wa i ‖x x_1 - Rv i‖) * T x_1 x ≤ 1 / 2 * ∑ i, T i x
 rw [mul_sum]; /-> ⊢ ∑ x_1, (∑ i ∈ range 36, wa i ‖x x_1 - Rv i‖) * T x_1 x ≤ ∑ i, 1 / 2 * T i x -/ exact sum_le_sum fun i _ => mul_le_mul_of_nonneg_right (wsum H _) (by unfold T; /-> i : Fin N;  x✝ : i ∈ univ  ⊢ 0 ≤ ∑ j, (fderiv ℝ ψ x) (Pi.single i (EuclideanSpace.single j 1)) ^ 2 -/ positivity)
lemma both {S : Set ℝ} {l u} (a : ∀ x∈S, l≤ x) (b : ∃ x∈S, x< u) : l≤ sInf S ∧ ¬u≤ sInf S := by
 obtain ⟨x,h,k⟩ := b; /-> x : ℝ;  h : x ∈ S;  k : x < u -/ exact ⟨le_csInf ⟨x,h⟩ a,((csInf_le ⟨l,a⟩ h).trans_lt k).not_ge⟩
end
theorem main : Facts → Claim (-1461.136) ∧ ¬Claim (-1268.543) := by
 intro H; obtain ⟨f,a,b⟩ := upper H H.2.2.2.2.2.2.2.2.2.2.2.2.2.2.2.2.1
 --> H : Facts;  f : (Fin 148 → Space) → ℝ;  a : (molecule 148 74 nuclei).IsState f
 --> b : (molecule 148 74 nuclei).energy f < -1268.543
 refine both ?_ ⟨_,⟨f,a,rfl⟩,b⟩
 --> ⊢ ∀ x ∈ (molecule 148 74 nuclei).energy '' {ψ | (molecule 148 74 nuclei).IsState ψ}, -1461.136 ≤ x
 rintro _ ⟨g,h,rfl⟩; have := lower H h; rw [Nat.cast_ofNat] at this; /-> g : (Fin 148 → Space) → ℝ;  h : g ∈ {ψ | (molecule 148 74 nuclei).IsState ψ};  this : Numerics.Enn - Numerics.DS / 2 - 148 * (Numerics.se 0.38 + ↑Numerics.cap / 100000000) - 2 * ∑ a ∈ range 36, ∑ k ∈ range 3, (Numerics.nf a 0 k + 3 * Numerics.nf a 1 k) ≤ (molecule 148 74 nuclei).energy g  ⊢ -1461.136 ≤ (molecule 148 74 nuclei).energy g -/ exact le_trans H.2.2.2.2.2.2.2.2.2.2.2.1 this
```
